# CH₅Be: point density: bounds proved in Lean

## Problem

I want rigorous lower and upper bounds on the electron density at a point in the ground state of the cluster CH₅Be with one Be–H bond stretched to about 1.5 times its length. That is the density of the electrons of both spins at the hydrogen nucleus at (0.097, -1.447, 2.63), in bohr⁻³. The Hamiltonian is the nonrelativistic Coulomb one, with fixed point nuclei, whose positions the Lean file below gives in bohr. If the lowest level is degenerate, I want the least value over its real wave functions.

## Result

The exact value is between 0 and 5.94846.

## The claim in Lean 4

```lean
import Mathlib

open MeasureTheory

abbrev Space := EuclideanSpace ℝ (Fin 3)

/-- `N` quantum particles: their masses, their potential energy, and a condition on their wave function. -/
structure Particles (N : ℕ) where
  mass : Fin N → ℝ
  potential : (Fin N → Space) → ℝ
  Allowed : ((Fin N → Space) → ℝ) → Prop

def Particles.IsState {N : ℕ} (S : Particles N) (ψ : (Fin N → Space) → ℝ) : Prop :=
  ContDiff ℝ (⊤ : ℕ∞) ψ ∧ HasCompactSupport ψ ∧ S.Allowed ψ ∧ ∫ x, ψ x ^ 2 = 1

noncomputable def kinetic {N : ℕ} (mass : Fin N → ℝ) (ψ : (Fin N → Space) → ℝ)
    (x : Fin N → Space) : ℝ :=
  ∑ i, ∑ k, fderiv ℝ ψ x (Pi.single i (EuclideanSpace.single k 1)) ^ 2 / (2 * mass i)

noncomputable def Particles.energy {N : ℕ} (S : Particles N) (ψ : (Fin N → Space) → ℝ) : ℝ :=
  ∫ x, (kinetic S.mass ψ x + S.potential x * ψ x ^ 2)

noncomputable def Particles.groundEnergy {N : ℕ} (S : Particles N) : ℝ :=
  sInf (S.energy '' {ψ | S.IsState ψ})

/-- The Pauli principle for electrons, of which the first `up` have spin up and the rest spin down. -/
def Pauli {N : ℕ} (up : ℕ) (ψ : (Fin N → Space) → ℝ) : Prop :=
  ∀ i j : Fin N, i ≠ j → (i.val < up ↔ j.val < up) → ∀ x, ψ (x ∘ Equiv.swap i j) = -ψ x

/-- The Coulomb energy of electrons at `x`, among nuclei given as (charge, position). -/
noncomputable def coulomb {N : ℕ} (nuclei : List (ℝ × Space)) (x : Fin N → Space) : ℝ :=
  ∑ i, ((∑ j ∈ Finset.Iio i, 1 / ‖x i - x j‖) - (nuclei.map fun n => n.1 / ‖x i - n.2‖).sum)

/-- The Coulomb repulsion of the nuclei, with each pair counted once. -/
noncomputable def nuclearRepulsion : List (ℝ × Space) → ℝ
  | [] => 0
  | n :: rest => (rest.map fun m => n.1 * m.1 / ‖n.2 - m.2‖).sum + nuclearRepulsion rest

/-- `N` electrons, `up` of them with spin up, among fixed nuclei. -/
noncomputable def molecule (N up : ℕ) (nuclei : List (ℝ × Space)) : Particles N where
  mass _ := 1
  potential x := coulomb nuclei x + nuclearRepulsion nuclei
  Allowed := Pauli up

/-- The same particles, with a further condition on their wave function. -/
def Particles.restrict {N : ℕ} (S : Particles N) (P : ((Fin N → Space) → ℝ) → Prop) : Particles N :=
  { S with Allowed := fun ψ => S.Allowed ψ ∧ P ψ }

/-- The same particles, with `V` added to their potential energy. -/
def Particles.perturb {N : ℕ} (S : Particles N) (V : (Fin N → Space) → ℝ) : Particles N :=
  { S with potential := fun x => S.potential x + V x }

/-- The energy levels, by the min-max principle. They are counted from 0, with multiplicity. -/
noncomputable def Particles.level {N : ℕ} (S : Particles N) (k : ℕ) : ℝ :=
  sInf {E | ∃ ψ : Fin (k + 1) → (Fin N → Space) → ℝ, ∀ c : Fin (k + 1) → ℝ, ∑ a, c a ^ 2 = 1 →
    S.IsState (∑ a, c a • ψ a) ∧ S.energy (∑ a, c a • ψ a) ≤ E}

noncomputable def mean {N : ℕ} (f ψ : (Fin N → Space) → ℝ) : ℝ :=
  ∫ x, f x * ψ x ^ 2

/-- The value of `A` in the ground state, or its least value if there are several: the lower limit of
`A ψ` as the energy of `ψ` tends to the lowest. -/
noncomputable def Particles.groundValue {N : ℕ} (S : Particles N) (A : ((Fin N → Space) → ℝ) → ℝ) : ℝ :=
  sSup {a | ∃ ε > 0, ∀ ψ, S.IsState ψ → S.energy ψ ≤ S.groundEnergy + ε → a ≤ A ψ}

/-- The ground state's mean of a singular function, given as the limit of `f a` as `a` falls to 0. -/
noncomputable def Particles.singularMean {N : ℕ} (S : Particles N)
    (f : ℝ → (Fin N → Space) → ℝ) : ℝ :=
  Filter.liminf (fun a => S.groundValue (mean (f a))) (nhdsWithin 0 (Set.Ioi 0))

/-- As `a` falls to 0, `spike a ‖y‖` tends to Dirac's delta function in three dimensions. -/
noncomputable def spike (a r : ℝ) : ℝ :=
  3 * a ^ 2 / (4 * Real.pi * Real.sqrt (r ^ 2 + a ^ 2) ^ 5)

noncomputable def nuclei : List (ℝ × Space) :=
  [(6, !₂[0, 0.178, 1.371]), (4, !₂[0.002, -0.022, -2.147]), (1, !₂[1.682, 1.393, 1.469]),
   (1, !₂[-1.789, 1.221, 1.518]), (1, !₂[0.097, -1.447, 2.63]), (1, !₂[0.004, -3.907, -1.323]),
   (1, !₂[-0.002, 1.759, -3.933])]

noncomputable def quantity : ℝ :=
  (molecule 15 8 nuclei).singularMean fun a x => ∑ i, spike a ‖x i - !₂[0.097, -1.447, 2.63]‖

def Claim (bound : ℝ) : Prop :=
  bound ≤ quantity
```

## Numerical facts

These assertions were checked in ball arithmetic. The proof assumes them, as the proposition `Facts` about exact real numbers, with their definitions in the namespace `Numerics`. A body of `...` stands for an array in the certificate.

```python
bits = 1024
def nk() -> Nat: ...
def tk(k: Nat) -> Real: ...
def ns(k: Nat) -> Nat: ...
def nl(i: Nat, j: Nat) -> Nat: ...
def co(f: Nat, k: Nat) -> Real: ...
def WW(k: Nat, s: Nat, z: Nat, j: Nat) -> Real: ...
def BD(n: Nat, k: Nat, i: Nat, l: Nat) -> Real: ...
def c0() -> Real: ...
def mu() -> Real: ...
KK = nk()
TT = tk(KK)
be = 0.205
ep = 1 / 4194304
bb = 1 / 16384
assert tk(0) == 0 and all(tk(k) < tk(k + 1) and 0 < ns(k) and (tk(k + 1) <= bb or bb <= tk(k)) for k in range(KK)) and 1 < TT and TT < 4 and 0 <= mu()
assert show(c0() ** 2 / 2 + 15 * mu() + 0.0011) < 5.94846

# Values at 0..n to Bernstein coefficients.
@table(24, 24, 24)
def BB(n: Nat, k: Nat, i: Nat) -> Real:
    return sum(BD(n, k, i, l) * real(2) ** (50 * l) for l in range(4))
assert all(sum(BB(n, k, i) * real(i) ** e for i in range(n + 1)) == factorial(n) * (choose(n - e, k - e) if e <= k else 0) for n in range(24) for k in range(n + 1) for e in range(n + 1))

# Polynomial pieces of the splines.
@table(48, 6, KK, 6)
def PC(f: Nat, n: Nat, k: Nat, e: Nat) -> Real:
    return sum((co(f, j) * (tk(j + 1) ** 2) ** (n - e) * choose(n, e) if k <= j else 0) for j in range(KK))
def pp(f: Nat, n: Nat, k: Nat, t: Real) -> Real:
    v = -(t ** 2)
    return sum(PC(f, n, k, e) * v ** e for e in range(n + 1))
def li(a: Real, b: Real, x: Real) -> Real:
    return a + (b - a) * x
def tt(k: Nat, s: Nat, x: Real) -> Real:
    return li(tk(k), tk(k + 1), (s + x) * (1 / ns(k)))
def sg(k: Nat, t: Real) -> Real:
    return pp(1, 4, k, t) - pp(0, 5, k, t) / 2 + ep
def sh(k: Nat, t: Real) -> Real:
    return (1 - be * t) * (pp(1, 4, k, t) + ep) - (1 + be * t) * pp(0, 5, k, t) / 2
assert all(0 <= sum(BB(11, a, i) * pp(0, 5, k, tt(k, s, i)) for i in range(12)) and 0 <= sum(BB(11, a, i) * sh(k, tt(k, s, i)) for i in range(12)) for k in range(KK) for s in range(ns(k)) for a in range(12))

# The other nuclei, after rotation and the Moebius map.
def NX(n: Nat) -> Real:
    return -0.097 if n == 0 else -0.095 if n == 1 else 1.585 if n == 2 else -1.886 if n == 3 else -0.093 if n == 4 else -0.099
def NY(n: Nat) -> Real:
    return 1.625 if n == 0 else 1.425 if n == 1 else 2.84 if n == 2 else 2.668 if n == 3 else -2.46 if n == 4 else 3.206
def NZ(n: Nat) -> Real:
    return -1.259 if n == 0 else -4.777 if n == 1 else -1.161 if n == 2 else -1.112 if n == 3 else -3.953 if n == 4 else -6.563
def NQ(n: Nat) -> Real:
    return 6 if n == 0 else 4 if n == 1 else 1
la = sqrt(2.650034)
lb = sqrt(4.235115)
def N2(n: Nat) -> Real:
    return NX(n) ** 2 + NY(n) ** 2 + NZ(n) ** 2
def N3(n: Nat) -> Real:
    return (-0.097 * NX(n) + 1.625 * NY(n) - 1.259 * NZ(n)) / lb
@table(6)
def ND(n: Nat) -> Real:
    return 1 - 2 * be * N3(n) + be ** 2 * N2(n)
@table(6)
def Y1(n: Nat) -> Real:
    return (1.625 * NX(n) + 0.097 * NY(n)) / la / ND(n)
@table(6)
def Y2(n: Nat) -> Real:
    return (0.122123 * NX(n) - 2.045875 * NY(n) - 2.650034 * NZ(n)) / (la * lb) / ND(n)
@table(6)
def Y3(n: Nat) -> Real:
    return (N3(n) - be * N2(n)) / ND(n)
@table(6)
def YR(n: Nat) -> Real:
    return sqrt(N2(n) / ND(n))
@table(6)
def YZ(n: Nat) -> Real:
    return NQ(n) / sqrt(ND(n))
assert all(0 < ND(n) and TT < YR(n) for n in range(6))
@table(128, 256, 6, 2)
def ka(j: Nat, h: Nat, n: Nat, z: Nat) -> Real:
    th = (j + 0.5) * pi / 128
    ph = (h + 0.5) * pi / 128
    return sin(th) * (cos(ph) * Y1(n) + sin(ph) * Y2(n)) + cos(th) * Y3(n) + (2 * real(z) - 1) * ((YR(n) + abs(sin(th)) * sqrt(Y1(n) ** 2 + Y2(n) ** 2)) * (pi / 256))
@table(129)
def cs(j: Nat) -> Real:
    return cos(j * pi / 128)
def qlo(a: Real, b: Real, k: Real, r: Real) -> Real:
    return max((r - b) ** 2, r * r + a * (a - 2 * k) + 2 * min(0, a - k) * (b - a))
def w1(a: Real, b: Real, k: Real, r: Real) -> Real:
    return 1 / sqrt(qlo(a, b, k, r))
def w2(a: Real, b: Real, l: Real, r: Real, v: Real) -> Real:
    m = max(a * (a - l), b * (b - l))
    return m * v ** 3 if 0 <= m else m * (1 / sqrt(r * r + max(a * (a - 2 * l), b * (b - 2 * l)))) ** 3
def wok(k: Nat, s: Nat, j: Nat, h: Nat, a: Real, b: Real) -> Nat:
    @table(5)
    def v(n: Nat) -> Real:
        return w1(a, b, ka(j, h, n + 1, 1), YR(n + 1))
    return 1 if sum(YZ(n + 1) * v(n) for n in range(5)) <= WW(k, s, 0, j) and sum(YZ(n + 1) * w2(a, b, ka(j, h, n + 1, 0), YR(n + 1), v(n)) for n in range(5)) <= WW(k, s, 1, j) else 0

# The one-body inequality.
def EE(t: Real, w: Real) -> Real:
    return 1 + 2 * be * w + be ** 2 * t ** 2
def kk(t: Real) -> Real:
    return 1 - be ** 2 * t ** 2
def At(t: Real, E: Real, g: Real, m: Real) -> Real:
    return 0.75 * g * kk(t) + E * (m / 2 + ep / 4)
def B1(t: Real, E: Real, g: Real, g1: Real, g2: Real, m1: Real, a: Real) -> Real:
    return (2 * E * (2.5 * g1 * kk(t) + E * (2 * g1 + 2 * t ** 2 * g2 + m1)) - 5 * g * be ** 2 * (E + kk(t))) / 4 + a
def B2(t: Real, g: Real, b: Real) -> Real:
    return b - 1.25 * g * be * kk(t)
def bon(t: Real) -> Real:
    return 0.47 / bb + t * (0.59683 * t ** 2 / bb ** 5 - (0.596832 + 5.5 * bb) / bb ** 3)
def iq(x: Real) -> Real:
    return 1 - 1.5 * x + 1.875 * x ** 2
def eta(z: Real, E: Real, e: Real) -> Real:
    return (E + e ** 2) / (2 * e) - z * (E - e ** 2) ** 2 / (2 * e ** 3)
def br(t: Real, w: Real, g: Real, m: Real, f: Real, W1: Real, W2: Real, v: Real) -> Real:
    q = t ** 2 + YR(0) ** 2 - 2 * YR(0) * w
    return t * (c0() * f - (m - g / 2 + ep) * W1 - g * W2 - YZ(0) * (((m + 2 * ep) * q + g * (t ** 2 - YR(0) ** 2) / 2) * (v ** 3 * iq(q * v ** 2 - 1)))) - (m + g / 2)
def kf(l: Nat, i: Nat, j: Nat, a: Real, b: Real) -> Real:
    return sum(pp(18 + 10 * l + r, 3, i, a) * pp(18 + 10 * l + r, 3, j, b) for r in range(10))
def rest(k: Nat, t: Real) -> Real:
    return kf(0, k, k, t, t) + kf(1, k, k, t, t) * t ** 2 + kf(2, k, k, t, t) * t ** 4
def ok5(u: Real, a: Real, b: Real, c: Real, d: Real) -> Nat:
    return 1 if 0 < c and 0 < d and a ** 2 / c + b ** 2 / d <= u else 0
def ent(z: Nat, t: Real, c: Real, E: Real, g: Real, g1: Real, g2: Real, m: Real, m1: Real, a: Real, b: Real, u: Real, r: Real, e: Real) -> Real:
    return u + E * eta(z, E, e) * r if z < 2 else (t + 0.000000000001) * (B1(t, E, g, g1, g2, m1, a) * t + B2(t, g, b) * c if z == 2 else (1.000001 - c ** 2) * B2(t, g, b) if z == 3 else At(t, E, g, m) + 2 * t ** 2 * g1 * E if z == 4 else (1.000001 - c ** 2) * At(t, E, g, m))
def dv(w: Real, E: Real, t: Real, a: Real, b: Real, au: Real, aw: Real, bu: Real, bw: Real) -> Real:
    return E * (2 * t ** 2 * au + w * aw + 2 * w * bu + bw) + 3 * kk(t) * a - 6 * be * (1 + be * w) * b
def bo(k: Nat) -> Real:
    return 1 if tk(k + 1) <= bb else 0
def e0(k: Nat, s: Nat, j: Nat) -> Real:
    return sqrt(max(0.001, EE(tt(k, s, 0.5), tt(k, s, 0.5) * li(cs(j + 1), cs(j), 0.5))))
@table(KK, 8, 24, 19, 6)
def PT(k: Nat, s: Nat, i: Nat, f: Nat, n: Nat) -> Real:
    return pp(f, n, k, tt(k, s, i))
@table(KK, 8, 24)
def RT(k: Nat, s: Nat, i: Nat) -> Real:
    return rest(k, tt(k, s, i))
def cell(k: Nat, s: Nat, j: Nat) -> Nat:
    e = e0(k, s, j)
    v = w1(tt(k, s, 0), tt(k, s, 1), YR(0) * cs(j), YR(0))
    @table(24)
    def t(x: Nat) -> Real:
        return tt(k, s, x)
    @table(9)
    def c(y: Nat) -> Real:
        return li(cs(j + 1), cs(j), y)
    @table(24, 9, 8)
    def wp(x: Nat, y: Nat, l: Nat) -> Real:
        return (t(x) * c(y)) ** l
    @table(24, 9)
    def E(x: Nat, y: Nat) -> Real:
        return EE(t(x), t(x) * c(y))
    @table(24, 9)
    def a(x: Nat, y: Nat) -> Real:
        return sum(PT(k, s, x, 2 + l, 5) * wp(x, y, l) for l in range(8))
    @table(24, 9)
    def b(x: Nat, y: Nat) -> Real:
        return sum(PT(k, s, x, 10 + l, 5) * wp(x, y, l) for l in range(7))
    @table(24, 9)
    def u(x: Nat, y: Nat) -> Real:
        return t(x) * dv(t(x) * c(y), E(x, y), t(x), a(x, y), b(x, y), -5 * sum(PT(k, s, x, 2 + l, 4) * wp(x, y, l) for l in range(8)), sum(PT(k, s, x, 2 + l, 5) * (l * wp(x, y, l - 1)) for l in range(8)), -5 * sum(PT(k, s, x, 10 + l, 4) * wp(x, y, l) for l in range(7)), sum(PT(k, s, x, 10 + l, 5) * (l * wp(x, y, l - 1)) for l in range(7))) + E(x, y) * (t(x) * (mu() - E(x, y) * RT(k, s, x) / 2) + bo(k) * bon(t(x)))
    @table(24, 9)
    def r(x: Nat, y: Nat) -> Real:
        return br(t(x), t(x) * c(y), PT(k, s, x, 0, 5), PT(k, s, x, 1, 4), PT(k, s, x, 18, 3), WW(k, s, 0, j), WW(k, s, 1, j), v)
    @table(6, 24, 9)
    def F(z: Nat, x: Nat, y: Nat) -> Real:
        return ent(z, t(x), c(y), E(x, y), PT(k, s, x, 0, 5), -5 * PT(k, s, x, 0, 4), 20 * PT(k, s, x, 0, 3), PT(k, s, x, 1, 4), -4 * PT(k, s, x, 1, 3), a(x, y), b(x, y), u(x, y), r(x, y), e)
    @table(6, 24, 9)
    def G(z: Nat, x: Nat, q: Nat) -> Real:
        return sum(BB(8, q, y) * F(z, x, y) for y in range(9))
    def H(z: Nat, p: Nat, q: Nat) -> Real:
        return sum(BB(23, p, x) * G(z, x, q) for x in range(24))
    return 1 if all(ok5(min(H(0, p, q), H(1, p, q)), H(2, p, q), H(3, p, q), H(4, p, q), H(5, p, q)) == 1 for p in range(24) for q in range(9)) else 0
assert all(cell(k, s, j) == 1 for j in range(128) for k in range(KK) for s in range(ns(k)))

# The pair inequality.
def pf(a: Real, b: Real, d: Real, m: Real, g: Real, k0: Real, k1: Real, k2: Real) -> Real:
    q = d * d
    w = (a * a + b * b - q) / 2
    return g + q * (m - d * (k0 + w * k1 + (3 * w * w - (a * b) ** 2) / 2 * k2))
def pb(i: Nat, j: Nat, x: Real, y: Real) -> Real:
    return li(li(tk(i), tk(i + 1), x) if i == j else tk(j), tk(j + 1), y)
def pn(i: Nat, j: Nat) -> Nat:
    return 19 if i == j else 13
def pair(i: Nat, j: Nat) -> Nat:
    n = pn(i, j)
    @table(n + 1)
    def a(x: Nat) -> Real:
        return li(tk(i), tk(i + 1), x)
    @table(n + 1, 14)
    def b(x: Nat, y: Nat) -> Real:
        return pb(i, j, x, y)
    @table(n + 1, 14)
    def m(x: Nat, y: Nat) -> Real:
        return pp(1, 4, i, a(x)) + pp(1, 4, j, b(x, y)) + 2 * ep
    @table(n + 1, 14)
    def g(x: Nat, y: Nat) -> Real:
        return (pp(0, 5, i, a(x)) - pp(0, 5, j, b(x, y))) * (a(x) ** 2 - b(x, y) ** 2) / 2
    @table(3, n + 1, 14)
    def k(l: Nat, x: Nat, y: Nat) -> Real:
        return kf(l, i, j, a(x), b(x, y))
    def part(s: Nat) -> Nat:
        @table(n + 1, 14, 8)
        def F(x: Nat, y: Nat, z: Nat) -> Real:
            return pf(a(x), b(x, y), b(x, y) - a(x) + 2 * a(x) * ((s + real(z)) / nl(i, j)), m(x, y), g(x, y), k(0, x, y), k(1, x, y), k(2, x, y))
        @table(n + 1, 14, 8)
        def G(x: Nat, y: Nat, r: Nat) -> Real:
            return sum(BB(7, r, z) * F(x, y, z) for z in range(8))
        @table(n + 1, 14, 8)
        def H(x: Nat, q: Nat, r: Nat) -> Real:
            return sum(BB(13, q, y) * G(x, y, r) for y in range(14))
        return 1 if all(0 <= sum(BB(n, p, x) * H(x, q, r) for x in range(n + 1)) for p in range(n + 1) for q in range(14) for r in range(8)) else 0
    return 1 if 0 < nl(i, j) and all(part(s) == 1 for s in range(nl(i, j))) else 0
assert all(pair(i, j) == 1 for j in range(KK) for i in range(j + 1))
assert all(wok(k, s, j, h, tt(k, s, 0), tt(k, s, 1)) == 1 for j in range(128) for k in range(KK) for s in range(ns(k)) for h in range(256))
```

The certificate's arrays, by value or by size: co: 48 × 168; tk: 169; ns: 168; nl: 168 × 168; WW: 168 × 8 × 2 × 128; c0 = 3.439514538758335; mu = 0.00214769565585597; nk = 168; BD: 24 × 24 × 24 × 4.

The calls to `show` printed:

```text
[5.948445566002819821558678 +/- 1.05e-25]
```

## Proof

Comments that start with `-->` or `/->` are Lean's own output: what is new in the first goal and its hypotheses before the next tactic, apart from very long entries. In them, … is a subterm that hasn't changed since that goal or hypothesis was last shown.

```lean
open Filter Topology Finset
open scoped RealInnerProductSpace
set_option maxHeartbeats 1600000
noncomputable section
section
abbrev Cf := Fin 15 → Space
instance : (volume : Measure Cf).IsAddHaarMeasure := Measure.pi.isAddHaarMeasure _
def ee (k : Fin 3) : Space := EuclideanSpace.single k 1
def gr (ψ : Cf → ℝ) (x : Cf) (i : Fin 15) : Space :=
  (InnerProductSpace.toDual ℝ Space).symm ((fderiv ℝ ψ x).comp (ContinuousLinearMap.single ℝ (fun _ => Space) i))
lemma gr_in (ψ x i v) : ⟪gr ψ x i, v⟫ = fderiv ℝ ψ x (Pi.single i v) := by simp [gr]
lemma pars (a b : Space) : ∑ k, ⟪a, ee k⟫ * ⟪b, ee k⟫ = ⟪a,b⟫ := by
  simp [ee, PiLp.inner_apply, mul_comm]
@[simp] lemma ee_n (k) : ‖ee k‖ = 1 := by simp [ee]
structure T1 (ψ : Cf → ℝ) : Prop where
  d : ContDiff ℝ 1 ψ
  s : HasCompactSupport ψ
variable {ψ : Cf → ℝ}
lemma T1.c (h : T1 ψ) : Continuous ψ := h.d.continuous
lemma T1.df (h : T1 ψ) : Differentiable ℝ ψ := h.d.differentiable one_ne_zero
@[fun_prop] lemma gr_c (h : ContDiff ℝ 1 ψ) (i) : Continuous fun x => gr ψ x i := by
  have := h.continuous_fderiv one_ne_zero
  --> this : Continuous (fderiv ℝ ψ)
  unfold gr; /-> ⊢ Continuous fun x => (InnerProductSpace.toDual ℝ Space).symm (fderiv ℝ ψ x ∘SL ContinuousLinearMap.single ℝ (fun x => Space) i) -/ fun_prop
lemma gr0 {x} (h : x ∉ tsupport ψ) (i) : gr ψ x i = 0 := by simp [gr, fderiv_of_notMem_tsupport ℝ h]
lemma T1.int (h : T1 ψ) {F : Cf → ℝ} (c : Continuous F)
    (z : ∀ x, ψ x = 0 → (∀ i, gr ψ x i = 0) → F x = 0 := by intro x h1 h2; simp [h1,h2]) : Integrable F :=
  c.integrable_of_hasCompactSupport (.intro h.s fun x hx => z x (image_eq_zero_of_notMem_tsupport hx) (gr0 hx))
lemma T1.mul (h : T1 ψ) {m : Cf → ℝ} (c : ContDiff ℝ 1 m) : T1 fun x => m x * ψ x := ⟨c.mul h.d, h.s.mul_left⟩
lemma T1.sq (h : T1 ψ) : T1 fun x => ψ x ^ 2 := by simpa [pow_two] using h.mul h.d
lemma T1.li (h : T1 ψ) {W : Cf → ℝ} (w : LocallyIntegrable W) : Integrable fun x => W x * ψ x ^ 2 :=
  w.integrable_smul_right_of_hasCompactSupport h.sq.c h.sq.s
lemma gr_mul {m : Cf → ℝ} (a : ContDiff ℝ 1 m) (b : ContDiff ℝ 1 ψ) (x i) :
    gr (fun x => m x * ψ x) x i = m x • gr ψ x i + ψ x • gr m x i := by
  simp [gr, fderiv_fun_mul (a.differentiable one_ne_zero x) (b.differentiable one_ne_zero x)]
lemma gr_sq (b : ContDiff ℝ 1 ψ) (x i) : gr (fun x => ψ x ^ 2) x i = (2*ψ x) • gr ψ x i := by
  simp only [pow_two, gr_mul b b]; /-> ⊢ ψ x • gr ψ x i + ψ x • gr ψ x i = (2 * ψ x) • gr ψ x i -/ module
lemma ld {E F : Type} [NormedAddCommGroup E] [NormedSpace ℝ E] [NormedAddCommGroup F] [NormedSpace ℝ F] {f : E → F} (h : ContDiff ℝ 1 f) (x v : E) :
    HasDerivAt (fun s : ℝ => f (x+s•v)) (fderiv ℝ f x v) 0 :=
  (h.differentiable one_ne_zero x).hasFDerivAt.hasLineDerivAt v
lemma gr_one {p : Space → ℝ} (h : ContDiff ℝ 1 p) (x i j) :
    gr (fun x => p (x i)) x j = if j = i then gradient p (x i) else 0 := by
  apply ext_inner_right ℝ; intro v
  --> v : Space  ⊢ ⟪gr (fun x => p (x i)) x j, v⟫ = ⟪if j = i then gradient p (x i) else 0, v⟫
  rw [gr_in, (ld (f := fun x : Cf => p (x i)) (by fun_prop) x (Pi.single j v)).unique (ld h (x i) ((Pi.single j v : Cf) i))]
  --> ⊢ (fderiv ℝ p (x i)) (Pi.single j v i) = ⟪if j = i then gradient p (x i) else 0, v⟫
  by_cases e : j = i <;> simp [e, gradient, Pi.single_eq_of_ne']
def dvg (G : Space → Space) (y : Space) : ℝ := ∑ k, ⟪fderiv ℝ G y (ee k), ee k⟫
@[fun_prop] lemma dvg_c {G} (h : ContDiff ℝ 1 G) : Continuous (dvg G) := by
  have := h.continuous_fderiv one_ne_zero
  --> this : Continuous (fderiv ℝ G)
  unfold dvg; /-> ⊢ Continuous fun y => ∑ k, ⟪(fderiv ℝ G y) (ee k), ee k⟫ -/ fun_prop
def Ng (F : Cf → ℝ) (c : ℝ) : Prop := Integrable F ∧ ∫ x, F x ≤ c
lemma ng {F : Cf → ℝ} (h : Integrable F) : Ng F (∫ x, F x) := ⟨h, le_rfl⟩
lemma Ng.add {F G a b} (h : Ng F a) (k : Ng G b) : Ng (fun x => F x + G x) (a+b) :=
  ⟨h.1.add k.1, by rw [integral_add h.1 k.1]; /-> ⊢ (∫ (a : Cf), F a) + ∫ (a : Cf), G a ≤ a + b -/ exact add_le_add h.2 k.2⟩
lemma ngm {F : Cf → ℝ} (h : Integrable F) (c : ℝ) : Ng (fun x => c*F x) (c*∫ x, F x) := ⟨h.const_mul c, (integral_const_mul _ _).le⟩
lemma Ng.mul {F a} (h : Ng F a) (c : ℝ) (k : 0 ≤ c) : Ng (fun x => c*F x) (c*a) :=
  ⟨h.1.const_mul c, by rw [integral_const_mul]; /-> ⊢ c * ∫ (a : Cf), F a ≤ c * a -/ exact mul_le_mul_of_nonneg_left h.2 k⟩
lemma Ng.sum {ι : Type} [Fintype ι] {F : ι → Cf → ℝ} {a : ι → ℝ} (h : ∀ i, Ng (F i) (a i)) : Ng (fun x => ∑ i, F i x) (∑ i, a i) :=
  ⟨integrable_finset_sum _ fun i _ => (h i).1, by rw [integral_finset_sum _ fun i _ => (h i).1]; /-> ⊢ ∑ i, ∫ (a : Cf), F i a ≤ ∑ i, a i -/ exact sum_le_sum fun i _ => (h i).2⟩
lemma Ng.le {F a} (h : Ng F a) {G : Cf → ℝ} (g : Integrable G) (k : ∀ x, G x ≤ F x) : ∫ x, G x ≤ a := (integral_mono g h.1 k).trans h.2
lemma Ng.pos {F a} (h : Ng F a) (k : ∀ x, 0 ≤ F x) : 0 ≤ a := (integral_nonneg k).trans h.2
lemma Ng.cg {F G a b} (h : Ng F a) (k : ∀ x, F x = G x) (l : a ≤ b) : Ng G b := by
  rw [← funext k]; /-> ⊢ Ng F b -/ exact ⟨h.1,h.2.trans l⟩
lemma ibp0 (h : T1 ψ) (i v) : Ng (fun x => ⟪gr ψ x i, v⟫) 0 := by
  have d := h.d
  --> d : ContDiff ℝ 1 ψ
  have I : Integrable fun x => ⟪gr ψ x i, v⟫ := h.int (by fun_prop)
  refine ⟨I, ?_⟩
  --> ⊢ ∫ (x : Cf), (fun x => ⟪gr ψ x i, v⟫) x ≤ 0
  simp only [gr_in] at *
  --> I : Integrable (fun x => (fderiv ℝ ψ x) (Pi.single i v)) volume
  --> ⊢ ∫ (x : Cf), (fderiv ℝ ψ x) (Pi.single i v) ≤ 0
  have := integral_mul_fderiv_eq_neg_fderiv_mul_of_integrable (μ := volume) (f := fun _ : Cf => (1:ℝ)) (g := ψ) (v := Pi.single i v) (by simp) (by simpa) (h.int (by fun_prop)) (by simp) (fun x _ => h.df x)
  --> this : ∫ (x : Cf), 1 * (fderiv ℝ ψ x) (Pi.single i v) = -∫ (x : Cf), (fderiv ℝ (fun x => 1) x) (Pi.single i v) * ψ x
  simpa using this.le
def Zi (i : Fin 15) (z : Cf → Space) := ContDiff ℝ 1 z ∧ ∀ (x : Cf) (v : Space) (s : ℝ), z (x+s•(Pi.single i v : Cf)) = z x+s•v
lemma ibp (h : T1 ψ) {i z} (hz : Zi i z) {σ : Space → Space} (s : ContDiff ℝ 1 σ) :
    Ng (fun x => dvg σ (z x)*ψ x+⟪σ (z x), gr ψ x i⟫) 0 := by
  have c (k) : ContDiff ℝ 1 fun x => ⟪σ (z x), ee k⟫ := (s.comp hz.1).inner ℝ contDiff_const
  refine (Ng.sum fun k => ibp0 (h.mul (c k)) i (ee k)).cg (fun x => ?_) (by simp)
  --> x : Cf
  --> ⊢ ∑ i_1, ⟪gr (fun x => ⟪σ (z x), ee i_1⟫ * ψ x) x i, ee i_1⟫ = dvg σ (z x) * ψ x + ⟪σ (z x), gr ψ x i⟫
  rw [← pars (σ _), dvg, sum_mul, ← sum_add_distrib]
  --> ⊢ … = ∑ x_1, (⟪(fderiv ℝ σ (z x)) (ee x_1), ee x_1⟫ * ψ x + ⟪σ (z x), ee x_1⟫ * ⟪gr ψ x i, ee x_1⟫)
  refine sum_congr rfl fun k _ => ?_
  --> k : Fin 3;  x✝ : k ∈ univ
  --> ⊢ ⟪gr (fun x => ⟪σ (z x), ee k⟫ * ψ x) x i, ee k⟫ = ⟪(fderiv ℝ σ (z x)) (ee k), ee k⟫ * ψ x + ⟪σ (z x), ee k⟫ * ⟪gr ψ x i, ee k⟫
  have := ld (c k) x (Pi.single i (ee k))
  --> this : HasDerivAt (fun s => ⟪σ (z (x + s • Pi.single i (ee k))), ee k⟫) ((fderiv ℝ (fun x => ⟪σ (z x), ee k⟫) x) (Pi.single i (ee k))) 0
  simp only [hz.2] at this
  --> this : HasDerivAt (fun s => ⟪σ (z x + s • ee k), ee k⟫) … 0
  rw [gr_mul (c k) h.d, inner_add_left, real_inner_smul_left, real_inner_smul_left, gr_in (fun x => ⟪σ (z x), ee k⟫), this.unique ((ld s _ _).inner ℝ (hasDerivAt_const _ _))]
  --> ⊢ ⟪σ (z x), ee k⟫ * ⟪gr ψ x i, ee k⟫ + ψ x * (⟪σ (z x + 0 • ee k), 0⟫ + ⟪(fderiv ℝ σ (z x)) (ee k), ee k⟫) = …
  simp; /-> ⊢ ⟪σ (z x), ee k⟫ * ⟪gr ψ x i, ee k⟫ + ψ x * ⟪(fderiv ℝ σ (z x)) (ee k), ee k⟫ = … -/ ring
lemma l_id (x v : Space) : HasDerivAt (fun s : ℝ => x+s•v) v 0 := by
  simpa using ((hasDerivAt_id (0:ℝ)).smul_const v).const_add x
lemma l_sq (x v : Space) : HasDerivAt (fun s : ℝ => ‖x+s•v‖^2) (2*⟪x,v⟫) 0 := by
  simpa using (l_id x v).norm_sq
@[fun_prop] lemma cdn {n} {f : Space → Space} (h : ContDiff ℝ n f) : ContDiff ℝ n fun x => ‖f x‖^2 := h.norm_sq ℝ
lemma rad_dv {f : ℝ → ℝ} {d} {y : Space} (c : ContDiff ℝ 1 fun y : Space => f (‖y‖^2) • y) (h : HasDerivAt f d (‖y‖^2)) :
    dvg (fun y => f (‖y‖^2) • y) y = 3*f (‖y‖^2)+2*d*‖y‖^2 := by
  have e (v) := (ld c y v).unique ((h.comp_of_eq 0 (l_sq y v) (by simp)).smul (l_id y v))
  --> e : ∀ (v : Space), (fderiv ℝ (fun y => f (‖y‖ ^ 2) • y) y) v = (f ∘ fun s => ‖y + s • v‖ ^ 2) 0 • v + (d * (2 * ⟪y, v⟫)) • (y + 0 • v)
  have p := pars y y
  --> p : ∑ k, ⟪y, ee k⟫ * ⟪y, ee k⟫ = ⟪y, y⟫
  simp [dvg, e, inner_add_left, real_inner_smul_left, Fin.sum_univ_three] at p ⊢
  --> p : ⟪y, ee 0⟫ * ⟪y, ee 0⟫ + ⟪y, ee 1⟫ * ⟪y, ee 1⟫ + ⟪y, ee 2⟫ * ⟪y, ee 2⟫ = ‖y‖ ^ 2
  --> ⊢ f (‖y‖ ^ 2) + d * (2 * ⟪y, ee 0⟫) * ⟪y, ee 0⟫ + (f (‖y‖ ^ 2) + d * (2 * ⟪y, ee 1⟫) * ⟪y, ee 1⟫) + (f (‖y‖ ^ 2) + d * (2 * ⟪y, ee 2⟫) * ⟪y, ee 2⟫) = 3 * f (‖y‖ ^ 2) + 2 * d * ‖y‖ ^ 2
  linear_combination 2*d*p
lemma hw (h : T1 ψ) (p : ∀ x, 0 ≤ ψ x) {i z} (hz : Zi i z) : Ng (fun x => ψ x/‖z x‖) (1/2*∫ x, ‖gr ψ x i‖) := by
  have d := h.d
  --> d : ContDiff ℝ 1 ψ
  have zc := hz.1.continuous
  --> zc : Continuous z
  have k (a : ℝ) (ha : 0 < a) : Ng (fun x => ψ x/√(‖z x‖^2+a)) (1/2*∫ x, ‖gr ψ x i‖) := by
    have c : ContDiff ℝ 1 fun y : Space => (√(‖y‖^2+a))⁻¹ • y :=
      ((((contDiff_norm_sq ℝ).add contDiff_const).sqrt fun _ => by positivity).inv fun _ => by positivity).smul contDiff_id
    have I : Integrable fun x => ψ x/√(‖z x‖^2+a) := h.int (h.c.div (by fun_prop) fun _ => by positivity)
    refine ⟨I, ((((ibp h hz c).add (ng (h.int (F := fun x => ‖gr ψ x i‖) (by fun_prop)))).mul (1/2) (by norm_num)).le I fun x => ?_).trans (by simp)⟩
    --> x : Cf
    --> ⊢ ψ x / √(‖z x‖ ^ 2 + a) ≤ 1 / 2 * (dvg (fun y => (√(‖y‖ ^ 2 + a))⁻¹ • y) (z x) * ψ x + ⟪(√(‖z x‖ ^ 2 + a))⁻¹ • z x, gr ψ x i⟫ + ‖gr ψ x i‖)
    rw [rad_dv (f := fun u => (√(u+a))⁻¹) c ((((hasDerivAt_id' _).add_const a).sqrt (by positivity)).inv (by positivity)), real_inner_smul_left]
    --> ⊢ ψ x / √(‖z x‖ ^ 2 + a) ≤ 1 / 2 * ((3 * (√(‖z x‖ ^ 2 + a))⁻¹ + 2 * (-(1 / (2 * √(‖z x‖ ^ 2 + a))) / √(‖z x‖ ^ 2 + a) ^ 2) * ‖z x‖ ^ 2) * ψ x + (√(‖z x‖ ^ 2 + a))⁻¹ * ⟪z x, gr ψ x i⟫ + ‖gr ψ x i‖)
    have s0 : 0 < √(‖z x‖^2+a) := by positivity
    have s1 : ‖z x‖ ≤ √(‖z x‖^2+a) := Real.le_sqrt_of_sq_le (by linarith)
    generalize √(‖z x‖^2+a) = s at *
    --> s : ℝ;  s0 : 0 < s;  s1 : ‖z x‖ ≤ s
    --> ⊢ ψ x / s ≤ 1 / 2 * ((3 * s⁻¹ + 2 * (-(1 / (2 * s)) / s ^ 2) * ‖z x‖ ^ 2) * ψ x + s⁻¹ * ⟪z x, gr ψ x i⟫ + ‖gr ψ x i‖)
    have a1 := neg_le_of_abs_le ((abs_real_inner_le_norm (z x) (gr ψ x i)).trans (mul_le_mul_of_nonneg_right s1 (norm_nonneg _)))
    --> a1 : -(s * ‖gr ψ x i‖) ≤ ⟪z x, gr ψ x i⟫
    have a2 : ‖z x‖^2*ψ x ≤ s^2*ψ x := by have := p x; /-> this : 0 ≤ ψ x -/ gcongr
    field_simp
    --> ⊢ ψ x * s ^ 2 * 2 ≤ ψ x * (s ^ 2 * 3 + -‖z x‖ ^ 2) + s ^ 2 * ⟪z x, gr ψ x i⟫ + s ^ 3 * ‖gr ψ x i‖
    nlinarith [mul_le_mul_of_nonneg_left a1 (sq_nonneg s)]
  have nn (x) : 0 ≤ ψ x/‖z x‖ := div_nonneg (p x) (norm_nonneg _)
  have m : AEStronglyMeasurable (fun x => ψ x/‖z x‖) := (h.c.measurable.div zc.norm.measurable).aestronglyMeasurable
  have L : ∫⁻ x, ENNReal.ofReal (ψ x/‖z x‖) ≤ ENNReal.ofReal (1/2*∫ x, ‖gr ψ x i‖) := by
    have k' (n : ℕ) := k (1/(n+1)) (by positivity)
    --> k' : ∀ (n : ℕ), Ng (fun x => ψ x / √(‖z x‖ ^ 2 + 1 / (↑n + 1))) (1 / 2 * ∫ (x : Cf), ‖gr ψ x i‖)
    refine le_trans (lintegral_mono fun x => ?_) ((lintegral_liminf_le' (u := atTop) fun n => (k' n).1.aemeasurable.ennreal_ofReal).trans ?_)
    --> x : Cf
    --> ⊢ ENNReal.ofReal (ψ x / ‖z x‖) ≤ liminf (fun i => ENNReal.ofReal (ψ x / √(‖z x‖ ^ 2 + 1 / (↑i + 1)))) atTop
    · by_cases e : z x = 0
      --> e : z x = 0
      · simp [e]
      --> e : ¬z x = 0
      refine (ENNReal.tendsto_ofReal (tendsto_const_nhds.div ?_ (by simpa))).liminf_eq.ge
      --> ⊢ Tendsto (fun i => √(‖z x‖ ^ 2 + 1 / (↑i + 1))) atTop (𝓝 ‖z x‖)
      have := (tendsto_one_div_add_atTop_nhds_zero_nat.const_add (‖z x‖^2)).sqrt
      --> this : Tendsto (fun x_1 => √(‖z x‖ ^ 2 + 1 / (↑x_1 + 1))) atTop (𝓝 √(‖z x‖ ^ 2 + 0))
      rwa [add_zero,Real.sqrt_sq (norm_nonneg _)] at this
    --> ⊢ liminf (fun i => ∫⁻ (a : Cf), ENNReal.ofReal (ψ a / √(‖z a‖ ^ 2 + 1 / (↑i + 1)))) atTop ≤ …
    · refine liminf_le_of_frequently_le' (.of_forall fun n => ?_)
      --> n : ℕ  ⊢ ∫⁻ (a : Cf), ENNReal.ofReal (ψ a / √(‖z a‖ ^ 2 + 1 / (↑n + 1))) ≤ …
      rw [← ofReal_integral_eq_lintegral_ofReal (k' n).1 (.of_forall fun x => div_nonneg (p x) (by positivity))]
      --> ⊢ ENNReal.ofReal (∫ (x : Cf), ψ x / √(‖z x‖ ^ 2 + 1 / (↑n + 1))) ≤ …
      exact ENNReal.ofReal_le_ofReal (k' n).2
  refine ⟨⟨m, (hasFiniteIntegral_iff_ofReal (.of_forall nn)).2 (L.trans_lt (by simp only [ENNReal.ofReal_lt_top]))⟩, ?_⟩
  --> ⊢ ∫ (x : Cf), (fun x => ψ x / ‖z x‖) x ≤ 1 / 2 * ∫ (x : Cf), ‖gr ψ x i‖
  rw [integral_eq_lintegral_of_nonneg_ae (.of_forall nn) m]
  --> ⊢ (∫⁻ (a : Cf), ENNReal.ofReal (ψ a / ‖z a‖) ∂volume).toReal ≤ 1 / 2 * ∫ (x : Cf), ‖gr ψ x i‖
  exact ENNReal.toReal_le_of_le_ofReal (by positivity) L
def Kin (ψ : Cf → ℝ) (x : Cf) : ℝ := ∑ i, ‖gr ψ x i‖^2/2
lemma Kin0 (ψ x) : 0 ≤ Kin ψ x := by unfold Kin; /-> ⊢ 0 ≤ ∑ i, ‖gr ψ x i‖ ^ 2 / 2 -/ positivity
lemma Kin1 (ψ x i) : ‖gr ψ x i‖^2/2 ≤ Kin ψ x := single_le_sum (f := fun i => ‖gr ψ x i‖^2/2) (fun _ _ => by positivity) (mem_univ i)
lemma T1.k (h : T1 ψ) : Integrable (Kin ψ) := by have := h.d; unfold Kin; /-> this : ContDiff ℝ 1 ψ  ⊢ Integrable (fun x => ∑ i, ‖gr ψ x i‖ ^ 2 / 2) volume -/ exact h.int (by fun_prop)
lemma T1.n (h : T1 ψ) : Integrable fun x => ψ x^2 := h.int h.sq.c
lemma T1.g (h : T1 ψ) (i) : Integrable fun x => ‖gr ψ x i‖^2 := by have := h.d; /-> this : ContDiff ℝ 1 ψ -/ exact h.int (by fun_prop)
lemma hardy (h : T1 ψ) {i z} (hz : Zi i z) (l : ℝ) (hl : 0 < l) : Ng (fun x => ψ x^2/‖z x‖) (1/(2*l)*(∫ x, ‖gr ψ x i‖^2)+l/2*∫ x, ψ x^2) := by
  refine (hw h.sq (fun _ => sq_nonneg _) hz).cg (fun _ => rfl) ?_
  --> ⊢ 1 / 2 * ∫ (x : Cf), ‖gr (fun x => ψ x ^ 2) x i‖ ≤ … + l / 2 * ∫ (x : Cf), ψ x ^ 2
  rw [← integral_const_mul]
  --> ⊢ ∫ (a : Cf), 1 / 2 * ‖gr (fun x => ψ x ^ 2) a i‖ ≤ …
  have := h.sq.d
  --> this : ContDiff ℝ 1 fun x => ψ x ^ 2
  refine ((ngm (h.g i) _).add (ngm h.n _)).le (h.sq.int (by fun_prop)) fun x => ?_
  --> x : Cf  ⊢ 1 / 2 * ‖gr (fun x => ψ x ^ 2) x i‖ ≤ 1 / (2 * l) * ‖gr ψ x i‖ ^ 2 + l / 2 * ψ x ^ 2
  rw [gr_sq h.d, norm_smul, norm_mul, ← sq_abs (ψ x)]; simp only [Real.norm_eq_abs, abs_two]
  --> ⊢ 1 / 2 * (2 * |ψ x| * ‖gr ψ x i‖) ≤ 1 / (2 * l) * ‖gr ψ x i‖ ^ 2 + l / 2 * |ψ x| ^ 2
  field_simp; /-> ⊢ 2 * |ψ x| * ‖gr ψ x i‖ * l ≤ ‖gr ψ x i‖ ^ 2 + |ψ x| ^ 2 * l ^ 2 -/ nlinarith [sq_nonneg (‖gr ψ x i‖-l*|ψ x|)]
lemma Zi.li {i z} (hz : Zi i z) : LocallyIntegrable fun x => 1/‖z x‖ := by
  intro x
  --> x : Cf  ⊢ IntegrableAtFilter (fun x => 1 / ‖z x‖) (𝓝 x) volume
  let b : ContDiffBump x := ⟨1,2,by norm_num,by norm_num⟩
  exact ⟨_, Metric.closedBall_mem_nhds x one_pos, (hw (ψ := b) ⟨b.contDiff,b.hasCompactSupport⟩ b.nonneg' hz).1.integrableOn.congr_fun (fun y hy => by simp [b.one_of_mem_closedBall hy]) measurableSet_closedBall⟩
def Rn : Fin 7 → Space := ![!₂[0.097, -1.447, 2.63], !₂[0, 0.178, 1.371], !₂[0.002, -0.022, -2.147], !₂[1.682, 1.393, 1.469], !₂[-1.789, 1.221, 1.518], !₂[0.004, -3.907, -1.323], !₂[-0.002, 1.759, -3.933]]
def Zn : Fin 7 → ℝ := ![1,6,4,1,1,1,1]
lemma Zn0 (n) : 0 ≤ Zn n := by fin_cases n <;> simp [Zn]
def pot (y : Space) : ℝ := ∑ n, Zn n/‖y-Rn n‖
lemma pot0 (y) : 0 ≤ pot y := sum_nonneg fun n _ => div_nonneg (Zn0 n) (norm_nonneg _)
abbrev Ix := Fin 15 × (Fin 15 ⊕ Fin 7)
def ot (x : Cf) (k : Ix) : Space := Sum.elim x Rn k.2
def zz (k : Ix) (x : Cf) : Space := x k.1 - ot x k
def qq (k : Ix) : ℝ := Sum.elim (fun _ => 1/2) (fun n => -Zn n) k.2
@[fun_prop] lemma ot_c (k) : Continuous fun x => ot x k := by
  rcases k with ⟨i,j|n⟩ <;> simp only [ot, Sum.elim_inl, Sum.elim_inr] <;> fun_prop
lemma Zc (i R) : Zi i fun x => x i-R := ⟨by fun_prop, fun x v s => by simp; /-> ⊢ x i + s • v - R = x i - R + s • v -/ abel⟩
lemma zz_c (k : Ix) : (∀ x, zz k x = 0) ∨ Zi k.1 (zz k) := by
  rcases k with ⟨i,j|n⟩
  --> i j : Fin 15  ⊢ (∀ (x : Cf), zz (i, Sum.inl j) x = 0) ∨ Zi (i, Sum.inl j).1 (zz (i, Sum.inl j))
  · by_cases e : j = i
    --> e : j = i
    · left; /-> ⊢ ∀ (x : Cf), zz (i, Sum.inl j) x = 0 -/ simp [zz,ot,e]
    --> e : ¬j = i
    · right; /-> ⊢ Zi (i, Sum.inl j).1 (zz (i, Sum.inl j)) -/ exact ⟨show ContDiff ℝ 1 fun x : Cf => x i-x j by fun_prop, fun x v s => by simp [zz,ot,e]; /-> x : Cf;  v : Space;  s : ℝ  ⊢ x i + s • v - x j = x i - x j + s • v -/ abel⟩
  --> i : Fin 15;  n : Fin 7
  --> ⊢ (∀ (x : Cf), zz (i, Sum.inr n) x = 0) ∨ Zi (i, Sum.inr n).1 (zz (i, Sum.inr n))
  · exact .inr (Zc i _)
lemma zz_li (k) : LocallyIntegrable fun x => 1/‖zz k x‖ := by
  rcases zz_c k with h|h
  --> h : ∀ (x : Cf), zz k x = 0
  · simp only [h]; /-> ⊢ LocallyIntegrable (fun x => 1 / ‖0‖) volume -/ exact locallyIntegrable_const _
  --> h : Zi k.1 (zz k)
  · exact h.li
lemma li_sum {ι : Type} [Fintype ι] {F : ι → Cf → ℝ} (h : ∀ i, LocallyIntegrable (F i)) : LocallyIntegrable fun x => ∑ i, F i x := locallyIntegrable_finset_sum _ fun i _ => h i
lemma zz_l (k) (c : ℝ) : LocallyIntegrable fun x => c/‖zz k x‖ := by
  simpa [Pi.smul_def, div_eq_mul_inv] using (zz_li k).smul c
def Sg (x : Cf) : ℝ := ∑ k, |qq k|/‖zz k x‖
lemma Sg0 (x) : 0 ≤ Sg x := by unfold Sg; /-> ⊢ 0 ≤ ∑ k, |qq k| / ‖zz k x‖ -/ positivity
def Mo := molecule 15 8 nuclei
@[irreducible] def E0 := nuclearRepulsion nuclei - Mo.groundEnergy
def VV (x : Cf) : ℝ := (∑ k, qq k/‖zz k x‖) + E0
lemma VV_li : LocallyIntegrable VV := (li_sum fun k => zz_l k _).add (locallyIntegrable_const _)
lemma Sg_li : LocallyIntegrable Sg := li_sum fun k => zz_l k _
lemma VV_b (x) : |VV x| ≤ Sg x+|E0| := by
  unfold VV Sg; grw [abs_add_le, abs_sum_le_sum_abs]; /-> ⊢ ∑ i, |qq i / ‖zz i x‖| + |E0| ≤ ∑ k, |qq k| / ‖zz k x‖ + |E0| -/ simp only [abs_div, abs_norm, le_rfl]
lemma VV_e (x) : VV x = (∑ i, ∑ j, 1/‖x i-x j‖)/2-∑ i, pot (x i)+E0 := by
  simp only [VV, Fintype.sum_prod_type, Fintype.sum_sum_type, qq, zz, ot, Sum.elim_inl, Sum.elim_inr, pot, sum_add_distrib, neg_div, sum_neg_distrib, sum_div, div_right_comm (1:ℝ) 2]; /-> ⊢ ∑ x_1, ∑ a₁, 1 / ‖x x_1 - x a₁‖ / 2 + -∑ x_1, ∑ x_2, Zn x_2 / ‖x x_1 - Rn x_2‖ + E0 = ∑ x_1, ∑ i, 1 / ‖x x_1 - x i‖ / 2 - ∑ i, ∑ n, Zn n / ‖x i - Rn n‖ + E0 -/ ring
lemma VV_m (x) : VV x = Mo.potential x-Mo.groundEnergy := by
  have a (y : Space) : (nuclei.map fun n => n.1/‖y-n.2‖).sum = pot y := by
    simp [nuclei, pot, Fin.sum_univ_succ, Zn, Rn]; ring
  have b : ∑ i, ∑ j, 1/‖x i-x j‖ = (∑ i, ∑ j, if j < i then 1/‖x i-x j‖ else 0)+∑ i, ∑ j, if i < j then 1/‖x j-x i‖ else 0 := by
    simp only [← sum_add_distrib]
    --> ⊢ ∑ i, ∑ j, 1 / ‖x i - x j‖ = ∑ x_1, ∑ x_2, ((if x_2 < x_1 then 1 / ‖x x_1 - x x_2‖ else 0) + if x_1 < x_2 then 1 / ‖x x_2 - x x_1‖ else 0)
    refine sum_congr rfl fun i _ => sum_congr rfl fun j _ => ?_
    --> i : Fin 15;  x✝¹ : i ∈ univ;  j : Fin 15;  x✝ : j ∈ univ
    --> ⊢ 1 / ‖x i - x j‖ = (if j < i then 1 / ‖x i - x j‖ else 0) + if i < j then 1 / ‖x j - x i‖ else 0
    rcases lt_trichotomy i j with h|h|h
    --> h : i < j
    · simp [h, h.not_gt, norm_sub_rev]
    --> h : i = j
    · simp [h]
    --> h : j < i
    · simp [h, h.not_gt]
  rw [sum_comm (f := fun i j => if i < j then 1/‖x j-x i‖ else 0)] at b
  --> b : ∑ i, ∑ j, 1 / ‖x i - x j‖ = … + ∑ y, ∑ x_1, if x_1 < y then 1 / ‖x y - x x_1‖ else 0
  rw [VV_e,b]
  --> ⊢ ((∑ i, ∑ j, if j < i then 1 / ‖x i - x j‖ else 0) + ∑ y, ∑ x_1, if x_1 < y then 1 / ‖x y - x x_1‖ else 0) / 2 - ∑ i, pot (x i) + E0 = Mo.potential x - Mo.groundEnergy
  simp only [← sum_filter, filter_gt_eq_Iio, E0, Mo, molecule, coulomb, a, sum_sub_distrib]; ring
def en (W ψ : Cf → ℝ) (x : Cf) := Kin ψ x+W x*ψ x^2
def Qf (W ψ : Cf → ℝ) := ∫ x, en W ψ x
def Nn (ψ : Cf → ℝ) := ∫ x, ψ x^2
lemma Nn0 (ψ) : 0 ≤ Nn ψ := by unfold Nn; /-> ⊢ 0 ≤ ∫ (x : Cf), ψ x ^ 2 -/ positivity
lemma T1.e (h : T1 ψ) {W} (w : LocallyIntegrable W) : Integrable (en W ψ) := h.k.add (h.li w)
def SS (x : Cf) := Sg x+(|E0|+1)
lemma SS_li : LocallyIntegrable SS := Sg_li.add (locallyIntegrable_const _)
lemma hb (ψ x) : 0 ≤ en SS ψ x ∧ ψ x^2+Kin ψ x+Sg x*ψ x^2 ≤ en SS ψ x ∧ |en VV ψ x| ≤ en SS ψ x := by
  have a := Kin0 ψ x; have b := Sg0 x
  --> a : 0 ≤ Kin ψ x;  b : 0 ≤ Sg x
  unfold en SS
  --> ⊢ 0 ≤ Kin ψ x + (Sg x + (|E0| + 1)) * ψ x ^ 2 ∧ ψ x ^ 2 + Kin ψ x + Sg x * ψ x ^ 2 ≤ Kin ψ x + (Sg x + (|E0| + 1)) * ψ x ^ 2 ∧ |Kin ψ x + VV x * ψ x ^ 2| ≤ Kin ψ x + (Sg x + (|E0| + 1)) * ψ x ^ 2
  refine ⟨by positivity, by nlinarith [mul_nonneg (abs_nonneg E0) (sq_nonneg (ψ x))], ?_⟩
  --> ⊢ |Kin ψ x + VV x * ψ x ^ 2| ≤ Kin ψ x + (Sg x + (|E0| + 1)) * ψ x ^ 2
  grw [abs_add_le, abs_mul, VV_b]; rw [abs_of_nonneg a, abs_sq]; /-> ⊢ Kin ψ x + (Sg x + |E0|) * ψ x ^ 2 ≤ Kin ψ x + (Sg x + (|E0| + 1)) * ψ x ^ 2 -/ nlinarith
lemma NH (h : T1 ψ) : Nn ψ ≤ Qf SS ψ := integral_mono h.n (h.e SS_li) fun x => by
  --> ⊢ ψ x ^ 2 ≤ en SS ψ x
  linarith [(hb ψ x).2.1, Kin0 ψ x, mul_nonneg (Sg0 x) (sq_nonneg (ψ x))]
lemma coer : ∃ C > 0, ∀ ψ, T1 ψ → Qf SS ψ ≤ 2*Qf VV ψ+C*Nn ψ := by
  obtain ⟨s,hs⟩ : ∃ s, ∑ k, |qq k| = s := ⟨_,rfl⟩
  have s0 : 0 ≤ s := by rw [← hs]; /-> ⊢ 0 ≤ ∑ k, |qq k| -/ positivity
  refine ⟨3*s*((3*s+1)/2)+(3*|E0|+1), by positivity, fun ψ h => ?_⟩
  --> ψ : Cf → ℝ;  h : T1 ψ  ⊢ Qf SS ψ ≤ 2 * Qf VV ψ + (3 * s * ((3 * s + 1) / 2) + (3 * |E0| + 1)) * Nn ψ
  have K : 0 ≤ ∫ x, Kin ψ x := integral_nonneg (Kin0 ψ)
  have a (k) : Ng (fun x => ψ x^2/‖zz k x‖) (1/(2*(3*s+1))*(2*∫ x, Kin ψ x)+(3*s+1)/2*∫ x, ψ x^2) := by
    rcases zz_c k with z|z
    --> z : ∀ (x : Cf), zz k x = 0
    · simp only [z, norm_zero, div_zero]; /-> ⊢ Ng (fun x => 0) (1 / (2 * (3 * s + 1)) * (2 * ∫ (x : Cf), Kin ψ x) + (3 * s + 1) / 2 * ∫ (x : Cf), ψ x ^ 2) -/ exact ⟨by simp, by rw [integral_zero]; /-> ⊢ 0 ≤ 1 / (2 * (3 * s + 1)) * (2 * ∫ (x : Cf), Kin ψ x) + (3 * s + 1) / 2 * ∫ (x : Cf), ψ x ^ 2 -/ positivity⟩
    --> z : Zi k.1 (zz k)
    · refine (hardy h z (3*s+1) (by positivity)).cg (fun _ => rfl) ?_
      --> ⊢ (1 / (2 * (3 * s + 1)) * ∫ (x : Cf), ‖gr ψ x k.1‖ ^ 2) + … ≤ 1 / (2 * (3 * s + 1)) * (2 * ∫ (x : Cf), Kin ψ x) + (3 * s + 1) / 2 * ∫ (x : Cf), ψ x ^ 2
      grw [(ngm h.k 2).le (h.g k.1) fun x => by linarith [Kin1 ψ x k.1]]
  have b : Ng (fun x => Sg x*ψ x^2) _ := (Ng.sum fun k => (a k).mul |qq k| (abs_nonneg _)).cg (fun x => by rw [Sg,sum_mul]; exact sum_congr rfl fun _ _ => by ring) le_rfl
  --> b : Ng (fun x => Sg x * ψ x ^ 2) (∑ i, |qq i| * (1 / (2 * (3 * s + 1)) * (2 * ∫ (x : Cf), Kin ψ x) + (3 * s + 1) / 2 * ∫ (x : Cf), ψ x ^ 2))
  rw [← sum_mul, hs] at b
  --> b : Ng (fun x => Sg x * ψ x ^ 2) (s * …)
  have := ((((b.mul 3 (by norm_num)).add (ngm (h.e VV_li) 2)).add (ngm h.k (-1))).add (ngm h.n (3*|E0|+1))).le (h.e SS_li) fun x => by
    --> x : Cf  ⊢ en SS ψ x ≤ 3 * (Sg x * ψ x ^ 2) + 2 * en VV ψ x + -1 * Kin ψ x + (3 * |E0| + 1) * ψ x ^ 2
    unfold en SS; /-> ⊢ Kin ψ x + (Sg x + (|E0| + 1)) * ψ x ^ 2 ≤ 3 * (Sg x * ψ x ^ 2) + 2 * (Kin ψ x + VV x * ψ x ^ 2) + -1 * Kin ψ x + (3 * |E0| + 1) * ψ x ^ 2 -/ nlinarith [mul_le_mul_of_nonneg_right (neg_le_of_abs_le (VV_b x)) (sq_nonneg (ψ x))]
  --> this : ∫ (x : Cf), en SS ψ x ≤ ((3 * (s * (1 / (2 * (3 * s + 1)) * (2 * ∫ (x : Cf), Kin ψ x) + (3 * s + 1) / 2 * ∫ (x : Cf), ψ x ^ 2)) + 2 * ∫ (x : Cf), en VV ψ x) + -1 * ∫ (x : Cf), Kin ψ x) + (3 * |E0| + 1) * ∫ (x : Cf), ψ x ^ 2
  have c : 3*s*(1/(2*(3*s+1))*(2*∫ x, Kin ψ x)) ≤ ∫ x, Kin ψ x := by field_simp; /-> ⊢ 3 * s * ∫ (x : Cf), Kin ψ x ≤ (3 * s + 1) * ∫ (x : Cf), Kin ψ x -/ nlinarith
  unfold Qf Nn; /-> ⊢ ∫ (x : Cf), en SS ψ x ≤ (2 * ∫ (x : Cf), en VV ψ x) + … * ∫ (x : Cf), ψ x ^ 2 -/ linarith
lemma st1 (h : Mo.IsState ψ) : T1 ψ := ⟨h.1.of_le (by simp), h.2.1⟩
lemma st2 (h : Mo.IsState ψ) : Mo.energy ψ = Qf VV ψ+Mo.groundEnergy := by
  have e (x) : kinetic Mo.mass ψ x+Mo.potential x*ψ x^2 = en VV ψ x+Mo.groundEnergy*ψ x^2 := by
    have : kinetic Mo.mass ψ x = Kin ψ x := sum_congr rfl fun i _ => by
      --> i : Fin 15;  x✝ : i ∈ univ
      --> ⊢ ∑ k, (fderiv ℝ ψ x) (Pi.single i (EuclideanSpace.single k 1)) ^ 2 / (2 * Mo.mass i) = ‖gr ψ x i‖ ^ 2 / 2
      rw [← real_inner_self_eq_norm_sq, ← pars, sum_div]; /-> ⊢ … = ∑ i_1, ⟪gr ψ x i, ee i_1⟫ * ⟪gr ψ x i, ee i_1⟫ / 2 -/ simp [gr_in, ee, Mo, molecule, pow_two]
    rw [this, en, VV_m]; /-> ⊢ Kin ψ x + Mo.potential x * ψ x ^ 2 = Kin ψ x + (Mo.potential x - Mo.groundEnergy) * ψ x ^ 2 + Mo.groundEnergy * ψ x ^ 2 -/ ring
  simp only [Particles.energy, e]
  --> ⊢ ∫ (x : Fin 15 → Space), en VV ψ x + Mo.groundEnergy * ψ x ^ 2 = Qf VV ψ + Mo.groundEnergy
  rw [integral_add ((st1 h).e VV_li) ((st1 h).n.const_mul _), integral_const_mul, h.2.2.2, mul_one, Qf]
lemma st3 (h : Mo.IsState ψ) : 0 ≤ Qf VV ψ := by
  obtain ⟨C,-,c⟩ := coer
  --> C : ℝ;  c : ∀ (ψ : Cf → ℝ), T1 ψ → Qf SS ψ ≤ 2 * Qf VV ψ + C * Nn ψ
  have : Mo.groundEnergy ≤ Mo.energy ψ := csInf_le ⟨Mo.groundEnergy-C/2, by
    --> ⊢ Mo.groundEnergy - C / 2 ∈ lowerBounds (Mo.energy '' {ψ | Mo.IsState ψ})
    rintro _ ⟨f,hf,rfl⟩
    --> f : (Fin 15 → Space) → ℝ;  hf : f ∈ {ψ | Mo.IsState ψ}  ⊢ Mo.groundEnergy - C / 2 ≤ Mo.energy f
    have a := (NH (st1 hf)).trans (c f (st1 hf))
    --> a : Nn f ≤ 2 * Qf VV f + C * Nn f
    rw [Nn, hf.2.2.2] at a
    --> a : 1 ≤ 2 * Qf VV f + C * 1
    linarith [st2 hf]⟩ ⟨ψ,h,rfl⟩
  linarith [st2 h]
lemma gr_cm (h : T1 ψ) (c : ℝ) (x i) : gr (fun x => c*ψ x) x i = c • gr ψ x i := by
  rw [gr_mul contDiff_const h.d]; /-> ⊢ c • gr ψ x i + ψ x • gr (fun x => c) x i = c • gr ψ x i -/ simp [gr]
lemma Qf_cm (h : T1 ψ) (c : ℝ) (W) : Qf W (fun x => c*ψ x) = c^2*Qf W ψ := by
  rw [Qf,Qf,← integral_const_mul]; congr 1; ext x
  --> x : Cf  ⊢ en W (fun x => c * ψ x) x = c ^ 2 * en W ψ x
  simp only [en, Kin, gr_cm h, norm_smul, mul_pow, Real.norm_eq_abs, sq_abs, mul_div_assoc, ← mul_sum]; /-> ⊢ c ^ 2 * ∑ i, ‖gr ψ x i‖ ^ 2 / 2 + W x * (c ^ 2 * ψ x ^ 2) = c ^ 2 * (∑ i, ‖gr ψ x i‖ ^ 2 / 2 + W x * ψ x ^ 2) -/ ring
lemma ext0 {W} (H : ∀ ψ, Mo.IsState ψ → 0 ≤ Qf W ψ) (a : ContDiff ℝ (⊤:ℕ∞) ψ) (h : T1 ψ) (p : Pauli 8 ψ) : 0 ≤ Qf W ψ := by
  rcases (Nn0 ψ).eq_or_lt with z|z
  --> z : 0 = Nn ψ
  · refine integral_nonneg_of_ae ?_
    --> ⊢ 0 ≤ᵐ[volume] en W ψ
    filter_upwards [(integral_eq_zero_iff_of_nonneg (fun x => sq_nonneg (ψ x)) h.n).1 z.symm] with x hx
    --> x : Cf;  hx : ψ x ^ 2 = 0 x  ⊢ 0 x ≤ en W ψ x
    simp [en, hx, Kin0]
  --> z : 0 < Nn ψ
  · have := H (fun x => (√(Nn ψ))⁻¹*ψ x) ⟨contDiff_const.mul a, h.s.mul_left, fun i j u v x => by simp [p i j u v x], by
      --> ⊢ ∫ (x : Fin 15 → Space), (fun x => (√(Nn ψ))⁻¹ * ψ x) x ^ 2 = 1
      simp only [mul_pow, integral_const_mul, inv_pow, Real.sq_sqrt z.le]; /-> ⊢ (Nn ψ)⁻¹ * ∫ (a : Fin 15 → Space), ψ a ^ 2 = 1 -/ exact inv_mul_cancel₀ z.ne'⟩
    --> this : 0 ≤ Qf W fun x => (√(Nn ψ))⁻¹ * ψ x
    rw [Qf_cm h] at this
    --> this : 0 ≤ (√(Nn ψ))⁻¹ ^ 2 * Qf W ψ
    exact nonneg_of_mul_nonneg_right this (by positivity)
lemma int_perm (s : Equiv.Perm (Fin 15)) (f : Cf → ℝ) : ∫ x : Cf, f (x ∘ s) = ∫ x, f x := by
  rw [← (volume_measurePreserving_piCongrLeft (fun _ : Fin 15 => Space) s).symm.integral_comp' f]; /-> ⊢ ∫ (x : Cf), f (x ∘ ⇑s) = ∫ (x : Fin 15 → Space), f ((MeasurableEquiv.piCongrLeft (fun x => Space) s).symm x) -/ rfl
open scoped Convolution in
lemma ext1 {W} (w : LocallyIntegrable W) (H : ∀ ψ, Mo.IsState ψ → 0 ≤ Qf W ψ) (h : T1 ψ) (p : Pauli 8 ψ) : 0 ≤ Qf W ψ := by
  have : ∀ n : ℕ, ∃ ρ : Cf → ℝ, ContDiff ℝ (⊤:ℕ∞) ρ ∧ (∀ x, 0 ≤ ρ x) ∧ ∫ x, ρ x = 1 ∧ Function.support ρ ⊆ Metric.ball 0 (1/(n+1)) ∧ ∀ (s : Equiv.Perm (Fin 15)) x, ρ (x ∘ s) = ρ x := by
    intro n
    --> n : ℕ
    let b : ContDiffBump (0:Space) := ⟨1/(n+1)/2,1/(n+1),by positivity,half_lt_self (by positivity)⟩
    refine ⟨fun x => ∏ i, b.normed volume (x i), contDiff_prod fun i _ => b.contDiff_normed.comp (contDiff_apply ℝ Space i), fun x => prod_nonneg fun i _ => b.nonneg_normed _, ?_, fun x hx => ?_, fun s x => Equiv.prod_comp s fun i => b.normed volume (x i)⟩
    --> ⊢ ∫ (x : Cf), (fun x => ∏ i, b.normed volume (x i)) x = 1
    · rw [integral_fintype_prod_volume_eq_prod (fun _ => b.normed volume)]; /-> ⊢ ∏ i, ∫ (x : Space), b.normed volume x = 1 -/ simp [b.integral_normed]
    --> x : Cf;  hx : x ∈ Function.support fun x => ∏ i, b.normed volume (x i)
    --> ⊢ x ∈ Metric.ball 0 (1 / (↑n + 1))
    · exact (dist_pi_lt_iff (by positivity)).2 fun i => b.support_normed_eq.subset (prod_ne_zero_iff.1 hx i (mem_univ _))
  choose ρ r1 r2 r3 r4 r5 using this
  --> ρ : ℕ → Cf → ℝ;  r1 : ∀ (n : ℕ), ContDiff ℝ (↑⊤) (ρ n);  r2 : ∀ (n : ℕ) (x : Cf), 0 ≤ ρ n x
  --> r3 : ∀ (n : ℕ), ∫ (x : Cf), ρ n x = 1
  --> r4 : ∀ (n : ℕ), Function.support (ρ n) ⊆ Metric.ball 0 (1 / (↑n + 1))
  --> r5 : ∀ (n : ℕ) (s : Equiv.Perm (Fin 15)) (x : Fin 15 → Space), ρ n (x ∘ ⇑s) = ρ n x
  have r6 (n) : HasCompactSupport (ρ n) := .of_support_subset_isCompact (isCompact_closedBall _ _) ((r4 n).trans Metric.ball_subset_closedBall)
  let M (n) (f : Cf → ℝ) : Cf → ℝ := ρ n ⋆ f
  have key (f W : Cf → ℝ) (c : Continuous f) (s : HasCompactSupport f) (w : LocallyIntegrable W) :
      Tendsto (fun n => ∫ x, W x*M n f x^2) atTop (𝓝 (∫ x, W x*f x^2)) := by
    obtain ⟨C,hC⟩ := c.bounded_above_of_compact_support s
    --> C : ℝ;  hC : ∀ (x : Cf), ‖f x‖ ≤ C
    obtain ⟨R,-,hR⟩ := s.exists_pos_le_norm
    --> R : ℝ;  hR : ∀ (x : Cf), R ≤ ‖x‖ → f x = 0
    refine tendsto_integral_of_dominated_convergence ((Metric.closedBall 0 (R+1)).indicator fun x => ‖W x‖*C^2) (fun n => w.aestronglyMeasurable.mul (((r6 n).continuous_convolution_left _ (r1 n).continuous c.locallyIntegrable).pow 2).aestronglyMeasurable) ((integrable_indicator_iff measurableSet_closedBall).2 ((w.integrableOn_isCompact (isCompact_closedBall _ _)).norm.mul_const _)) (fun n => .of_forall fun x => ?_) (.of_forall fun x => ?_)
    --> n : ℕ;  x : Cf
    --> ⊢ ‖W x * M n f x ^ 2‖ ≤ (Metric.closedBall 0 (R + 1)).indicator (fun x => ‖W x‖ * C ^ 2) x
    · have B (e : ℝ) (e0 : 0 ≤ e) (k : ∀ y ∈ Metric.ball x (1/(n+1)), ‖f y‖ ≤ e) : ‖M n f x‖ ≤ e := by
        simpa using dist_convolution_le (z₀ := (0:ℝ)) (x₀ := x) e0 (r4 n) (r2 n) (r3 n) c.aestronglyMeasurable (by simpa using k)
      rw [norm_mul,norm_pow]
      --> ⊢ ‖W x‖ * ‖M n f x‖ ^ 2 ≤ (Metric.closedBall 0 (R + 1)).indicator (fun x => ‖W x‖ * C ^ 2) x
      by_cases e : x ∈ Metric.closedBall 0 (R+1)
      --> e : x ∈ Metric.closedBall 0 (R + 1)
      · rw [Set.indicator_of_mem e]; gcongr; /-> ⊢ ‖M n f x‖ ≤ C -/ exact B C ((norm_nonneg _).trans (hC 0)) fun y _ => hC y
      --> e : x ∉ Metric.closedBall 0 (R + 1)
      · rw [Set.indicator_of_notMem e]
        --> ⊢ ‖W x‖ * ‖M n f x‖ ^ 2 ≤ 0
        grw [B 0 le_rfl fun y hy => ?_]
        --> ⊢ ‖W x‖ * 0 ^ 2 ≤ 0
        · simp
        --> y : Cf;  hy : y ∈ Metric.ball x (1 / (↑n + 1))  ⊢ ‖f y‖ ≤ 0
        rw [hR y, norm_zero]
        --> ⊢ R ≤ ‖y‖
        rw [mem_closedBall_zero_iff] at e; rw [mem_ball_iff_norm'] at hy
        --> e : ¬‖x‖ ≤ R + 1;  hy : ‖x - y‖ < 1 / (↑n + 1)
        have : 1/((n:ℝ)+1) ≤ 1 := div_le_self zero_le_one (by simp)
        linarith [norm_sub_norm_le x y]
    --> x : Cf  ⊢ Tendsto (fun n => W x * M n f x ^ 2) atTop (𝓝 (W x * f x ^ 2))
    · refine (Tendsto.pow ?_ 2).const_mul _
      --> ⊢ Tendsto (fun n => M n f x) atTop (𝓝 (f x))
      refine convolution_tendsto_right (.of_forall r2) (.of_forall r3) ?_ (.of_forall fun _ => c.aestronglyMeasurable) ((c.tendsto x).comp tendsto_snd) tendsto_const_nhds
      --> ⊢ Tendsto (fun n => Function.support (ρ n)) atTop (𝓝 0).smallSets
      exact ((tendsto_closedBall_smallSets (0:Cf)).comp tendsto_one_div_add_atTop_nhds_zero_nat).smallSets_mono (.of_forall fun n => (r4 n).trans Metric.ball_subset_closedBall) 
  have sm (n) : ContDiff ℝ (⊤:ℕ∞) (M n ψ) := (r6 n).contDiff_convolution_left _ (r1 n) h.c.locallyIntegrable
  have t (n) : T1 (M n ψ) := ⟨(sm n).of_le (by simp), (r6 n).convolution _ h.s⟩
  have P (n) := ext0 H (sm n) (t n) fun i j u v x => by
    --> n : ℕ;  i j : Fin 15;  u : i ≠ j;  v : ↑i < 8 ↔ ↑j < 8;  x : Fin 15 → Space
    --> ⊢ M n ψ (x ∘ ⇑(Equiv.swap i j)) = -M n ψ x
    simp only [M, convolution_def]
    --> ⊢ ∫ (t : Cf), ((ContinuousLinearMap.lsmul ℝ ℝ) (ρ n t)) (ψ (x ∘ ⇑(Equiv.swap i j) - t)) = -∫ (t : Cf), ((ContinuousLinearMap.lsmul ℝ ℝ) (ρ n t)) (ψ (x - t))
    rw [← int_perm (Equiv.swap i j), ← integral_neg]; congr 1; ext y
    --> y : Cf
    --> ⊢ ((ContinuousLinearMap.lsmul ℝ ℝ) (ρ n (y ∘ ⇑(Equiv.swap i j)))) (ψ (x ∘ ⇑(Equiv.swap i j) - y ∘ ⇑(Equiv.swap i j))) = -((ContinuousLinearMap.lsmul ℝ ℝ) (ρ n y)) (ψ (x - y))
    have : ψ (x ∘ Equiv.swap i j-y ∘ Equiv.swap i j) = _ := p i j u v (x-y)
    --> this : ψ (x ∘ ⇑(Equiv.swap i j) - y ∘ ⇑(Equiv.swap i j)) = -ψ (x - y)
    simp [r5,this]
  --> P : ∀ (n : ℕ), 0 ≤ Qf W (M n ψ)
  have cf := h.d.continuous_fderiv one_ne_zero
  --> cf : Continuous (fderiv ℝ ψ)
  have D (n x v) : fderiv ℝ (M n ψ) x v = M n (fun x => fderiv ℝ ψ x v) x := by
    simp only [M]
    --> ⊢ (fderiv ℝ (ρ n ⋆[ContinuousLinearMap.lsmul ℝ ℝ, volume] ψ) x) v = (ρ n ⋆[ContinuousLinearMap.lsmul ℝ ℝ, volume] fun x => (fderiv ℝ ψ x) v) x
    rw [(h.s.hasFDerivAt_convolution_right _ (r1 n).continuous.locallyIntegrable h.d x).fderiv, convolution_precompR_apply _ (r1 n).continuous.locallyIntegrable (h.s.fderiv ℝ) cf]
  have E (f) (h : T1 f) : Qf W f = (∑ k : Fin 15 × Fin 3, ∫ x, 1/2*fderiv ℝ f x (Pi.single k.1 (ee k.2))^2)+∫ x, W x*f x^2 := by
    have := h.d
    --> this : ContDiff ℝ 1 f
    simp only [← gr_in, Qf, en]
    --> ⊢ ∫ (x : Cf), Kin f x + W x * f x ^ 2 = (∑ x, ∫ (x_1 : Cf), 1 / 2 * ⟪gr f x_1 x.1, ee x.2⟫ ^ 2) + ∫ (x : Cf), W x * f x ^ 2
    rw [integral_add h.k (h.li w), ← integral_finset_sum _ fun _ _ => h.int (by fun_prop)]
    --> ⊢ (∫ (a : Cf), Kin f a) + ∫ (a : Cf), W a * f a ^ 2 = (∫ (a : Cf), ∑ i, 1 / 2 * ⟪gr f a i.1, ee i.2⟫ ^ 2) + ∫ (x : Cf), W x * f x ^ 2
    congr 2; ext x; rw [Fintype.sum_prod_type]; refine sum_congr rfl fun i _ => ?_
    --> x : Cf;  i : Fin 15;  x✝ : i ∈ univ
    --> ⊢ ‖gr f x i‖ ^ 2 / 2 = ∑ y, 1 / 2 * ⟪gr f x (i, y).1, ee (i, y).2⟫ ^ 2
    rw [← real_inner_self_eq_norm_sq, ← pars, sum_div]; /-> ⊢ ∑ i_1, ⟪gr f x i, ee i_1⟫ * ⟪gr f x i, ee i_1⟫ / 2 = ∑ y, 1 / 2 * ⟪gr f x (i, y).1, ee (i, y).2⟫ ^ 2 -/ exact sum_congr rfl fun _ _ => by ring
  refine ge_of_tendsto' (x := atTop) ?_ P
  --> ⊢ Tendsto (fun c => Qf W (M c ψ)) atTop (𝓝 (Qf W ψ))
  simp only [E _ h, fun n => E _ (t n), D]
  --> ⊢ Tendsto (fun c => (∑ x, ∫ (x_1 : Cf), 1 / 2 * M c (fun x_2 => (fderiv ℝ ψ x_2) (Pi.single x.1 (ee x.2))) x_1 ^ 2) + ∫ (x : Cf), W x * M c ψ x ^ 2) atTop (𝓝 ((∑ k, ∫ (x : Cf), 1 / 2 * (fderiv ℝ ψ x) (Pi.single k.1 (ee k.2)) ^ 2) + ∫ (x : Cf), W x * ψ x ^ 2))
  exact (tendsto_finset_sum _ fun k _ => key _ _ (by fun_prop) (h.s.fderiv_apply ℝ _) (locallyIntegrable_const _)).add (key _ _ h.c h.s w)
lemma var (h : T1 ψ) (p : Pauli 8 ψ) : 0 ≤ Qf VV ψ := ext1 VV_li (fun _ => st3) h p
end
section
variable {ψ : Cf → ℝ}
lemma cov {Φ : Cf → Cf} {D : Cf → Cf →L[ℝ] Cf} (b : Function.Bijective Φ) (d : ∀ x, HasFDerivAt Φ (D x) x) (g : Cf → ℝ) :
    ∫ x, g x = ∫ x, |(D x).det| *g (Φ x) := by
  simpa [b.2.range_eq] using integral_image_eq_integral_abs_det_fderiv_smul volume .univ (fun x _ => (d x).hasFDerivWithinAt) b.1.injOn g
lemma covn {Φ : Cf → Cf} {D : Cf → Cf →L[ℝ] Cf} (b : Function.Bijective Φ) (d : ∀ x, HasFDerivAt Φ (D x) x) {g : Cf → ℝ} (h : Integrable g) :
    Ng (fun x => |(D x).det| *g (Φ x)) (∫ x, g x) := ⟨by
  --> ⊢ Integrable (fun x => |(D x).det| * g (Φ x)) volume
  simpa using (integrableOn_image_iff_integrableOn_abs_det_fderiv_smul volume .univ (fun x _ => (d x).hasFDerivWithinAt) b.1.injOn g).1 h.integrableOn, (cov b d g).ge⟩
lemma gr_comp (h : T1 ψ) {Φ : Cf → Cf} {D : Cf →L[ℝ] Cf} {x} (d : HasFDerivAt Φ D x) {i j v w} (e : D (Pi.single i v) = Pi.single j w) :
    ⟪gr (fun x => ψ (Φ x)) x i, v⟫ = ⟪gr ψ (Φ x) j, w⟫ := by
  rw [gr_in,gr_in,← e]; /-> ⊢ (fderiv ℝ (fun x => ψ (Φ x)) x) (Pi.single i v) = (fderiv ℝ ψ (Φ x)) (D (Pi.single i v)) -/ exact congrArg (· (Pi.single i v)) ((h.df _).hasFDerivAt.comp x d).fderiv
def PE (s : Equiv.Perm (Fin 15)) : Cf ≃L[ℝ] Cf := (LinearEquiv.funCongrLeft ℝ Space s).toContinuousLinearEquiv
lemma T1.perm (h : T1 ψ) (s : Equiv.Perm (Fin 15)) : T1 fun x => ψ (x ∘ s) := ⟨h.d.comp (PE s).contDiff, h.s.comp_homeomorph (PE s).toHomeomorph⟩
lemma gr_perm (h : T1 ψ) (s : Equiv.Perm (Fin 15)) (x i) : gr (fun x => ψ (x ∘ s)) x i = gr ψ (x ∘ s) (s.symm i) :=
  ext_inner_right ℝ fun v => gr_comp h (PE s).hasFDerivAt (Pi.single_comp_equiv s i v)
lemma Qf_perm (h : T1 ψ) (s : Equiv.Perm (Fin 15)) : Qf VV (fun x => ψ (x ∘ s)) = Qf VV ψ := by
  rw [Qf,Qf,← int_perm s (en VV ψ)]; congr 1; ext x
  --> x : Cf  ⊢ en VV (fun x => ψ (x ∘ ⇑s)) x = en VV ψ (x ∘ ⇑s)
  simp only [en,Kin,gr_perm h,VV_e, Function.comp_apply]
  --> ⊢ ∑ x_1, ‖gr ψ (x ∘ ⇑s) ((Equiv.symm s) x_1)‖ ^ 2 / 2 + ((∑ i, ∑ j, 1 / ‖x i - x j‖) / 2 - ∑ i, pot (x i) + E0) * ψ (x ∘ ⇑s) ^ 2 = ∑ i, ‖gr ψ (x ∘ ⇑s) i‖ ^ 2 / 2 + ((∑ x_1, ∑ x_2, 1 / ‖x (s x_1) - x (s x_2)‖) / 2 - ∑ x_1, pot (x (s x_1)) + E0) * ψ (x ∘ ⇑s) ^ 2
  rw [s.symm.sum_comp (fun i => ‖gr ψ (x ∘ s) i‖^2/2), Equiv.sum_comp s (fun i => pot (x i)), Equiv.sum_comp s (fun i => ∑ j, 1/‖x i-x (s j)‖)]
  --> ⊢ ∑ i, ‖gr ψ (x ∘ ⇑s) i‖ ^ 2 / 2 + … = ∑ i, ‖gr ψ (x ∘ ⇑s) i‖ ^ 2 / 2 + ((∑ i, ∑ j, 1 / ‖x i - x (s j)‖) / 2 - ∑ i, pot (x i) + E0) * ψ (x ∘ ⇑s) ^ 2
  simp only [fun i => Equiv.sum_comp s (fun j => 1/‖x i-x j‖)]
lemma gr_sum {s : Finset (Fin 15)} {F : Fin 15 → Cf → ℝ} (h : ∀ j, ContDiff ℝ 1 (F j)) (x i) : gr (fun x => ∑ j ∈ s, F j x) x i = ∑ j ∈ s, gr (F j) x i := by
  refine ext_inner_right ℝ fun v => ?_
  --> v : Space  ⊢ ⟪gr (fun x => ∑ j ∈ s, F j x) x i, v⟫ = ⟪∑ j ∈ s, gr (F j) x i, v⟫
  simp [sum_inner, gr_in, fderiv_fun_sum fun j _ => (h j).differentiable one_ne_zero x]
def Po (i : Fin 15) (ψ : Cf → ℝ) := ∀ a b : Fin 15, a ≠ i → b ≠ i → a ≠ b → (a.val<8 ↔ b.val<8) → ∀ x, ψ (x ∘ Equiv.swap a b) = -ψ x
lemma far1 (h : T1 ψ) {i} (p : Po i ψ) {R : ℝ} (r : ∀ x ∈ tsupport ψ, R < ‖x i‖ ∧ ∀ j ≠ i, ‖x j‖ ≤ R) : 0 ≤ Qf VV ψ := by
  let s := univ.filter fun j : Fin 15 => (j.val<8 ↔ i.val<8)
  have ms (j) : j ∈ s ↔ (j.val<8 ↔ i.val<8) := by simp [s]
  clear_value s
  have is : i ∈ s := (ms i).2 .rfl
  let F (j) (x : Cf) := (if j=i then 1 else -1)*ψ (x ∘ Equiv.swap i j)
  have t (j) : T1 (F j) := (h.perm _).mul contDiff_const
  have k0 (b j) (hb : b ≠ i) (u : b.val<8 ↔ j.val<8) (x : Cf) : F j (x ∘ Equiv.swap i b) = -F (Equiv.swap i b j) x := by
    by_cases e : j = i
    --> e : j = i
    · simp [F,e,hb]
    --> e : ¬j = i
    by_cases e' : j = b
    --> e' : j = b
    · simp [F,e',hb,Function.comp_def]
    --> e' : ¬j = b
    rw [Equiv.swap_apply_of_ne_of_ne e e']; simp only [F]
    --> ⊢ (if j = i then 1 else -1) * ψ ((x ∘ ⇑(Equiv.swap i b)) ∘ ⇑(Equiv.swap i j)) = -((if j = i then 1 else -1) * ψ (x ∘ ⇑(Equiv.swap i j)))
    rw [← mul_neg, ← p b j hb e (Ne.symm e') u]; congr 2; funext k
    --> k : Fin 15
    --> ⊢ ((x ∘ ⇑(Equiv.swap i b)) ∘ ⇑(Equiv.swap i j)) k = ((x ∘ ⇑(Equiv.swap i j)) ∘ ⇑(Equiv.swap b j)) k
    simp only [Function.comp_apply]; congr 1; clear * - e e' hb; /-> ⊢ (Equiv.swap i b) ((Equiv.swap i j) k) = (Equiv.swap i j) ((Equiv.swap b j) k) -/ grind
  have V := var (ψ := fun x => ∑ j ∈ s, F j x) ⟨ContDiff.sum fun j _ => (t j).d, by
      --> ⊢ HasCompactSupport fun x => ∑ j ∈ s, F j x
      rw [← Finset.sum_fn]; exact HasCompactSupport.finset_sum fun j _ => (t j).s⟩ (by
    --> ⊢ Pauli 8 fun x => ∑ j ∈ s, F j x
    intro a b n u x
    --> a b : Fin 15;  n : a ≠ b;  u : ↑a < 8 ↔ ↑b < 8;  x : Fin 15 → Space
    --> ⊢ (fun x => ∑ j ∈ s, F j x) (x ∘ ⇑(Equiv.swap a b)) = -(fun x => ∑ j ∈ s, F j x) x
    simp only [← sum_neg_distrib]
    --> ⊢ ∑ j ∈ s, F j (x ∘ ⇑(Equiv.swap a b)) = ∑ x_1 ∈ s, -F x_1 x
    refine sum_equiv (Equiv.swap a b) (fun j => by rw [ms,ms]; clear * - u; grind) fun j hj => ?_
    --> j : Fin 15;  hj : j ∈ s  ⊢ F j (x ∘ ⇑(Equiv.swap a b)) = -F ((Equiv.swap a b) j) x
    rw [ms] at hj
    --> hj : ↑j < 8 ↔ ↑i < 8
    by_cases e : a = i
    --> e : a = i
    · subst e; /-> p : Po a ψ;  r : ∀ x ∈ tsupport ψ, R < ‖x a‖ ∧ ∀ (j : Fin 15), j ≠ a → ‖x j‖ ≤ R;  ms : ∀ (j : Fin 15), j ∈ s ↔ (↑j < 8 ↔ ↑a < 8);  is : a ∈ s;  k0 : ∀ (b j : Fin 15), b ≠ a → (↑b < 8 ↔ ↑j < 8) → ∀ (x : Cf), F j (x ∘ ⇑(Equiv.swap a b)) = -F ((Equiv.swap a b) j) x;  hj : ↑j < 8 ↔ ↑a < 8 -/ exact k0 b j n.symm (by omega) x
    --> e : ¬a = i
    by_cases e' : b = i
    --> e' : b = i
    · subst e'; rw [Equiv.swap_comm]; /-> p : Po b ψ;  r : ∀ x ∈ tsupport ψ, R < ‖x b‖ ∧ ∀ (j : Fin 15), j ≠ b → ‖x j‖ ≤ R;  ms : ∀ (j : Fin 15), j ∈ s ↔ (↑j < 8 ↔ ↑b < 8);  is : b ∈ s;  k0 : ∀ (b_1 j : Fin 15), b_1 ≠ b → (↑b_1 < 8 ↔ ↑j < 8) → ∀ (x : Cf), F j (x ∘ ⇑(Equiv.swap b b_1)) = -F ((Equiv.swap b b_1) j) x;  hj : ↑j < 8 ↔ ↑b < 8;  e : ¬a = b  ⊢ F j (x ∘ ⇑(Equiv.swap b a)) = -F ((Equiv.swap b a) j) x -/ exact k0 a j n (by omega) x
    --> e' : ¬b = i
    simp only [F]; rw [← mul_neg, ← p a b e e' n u]; congr 1
    --> ⊢ (if j = i then 1 else -1) = if (Equiv.swap a b) j = i then 1 else -1
    · clear * - e e'; grind
    --> ⊢ ψ ((x ∘ ⇑(Equiv.swap a b)) ∘ ⇑(Equiv.swap i j)) = ψ ((x ∘ ⇑(Equiv.swap i ((Equiv.swap a b) j))) ∘ ⇑(Equiv.swap a b))
    congr 1; funext k; simp only [Function.comp_apply]; congr 1
    --> k : Fin 15
    --> ⊢ (Equiv.swap a b) ((Equiv.swap i j) k) = (Equiv.swap i ((Equiv.swap a b) j)) ((Equiv.swap a b) k)
    rw [(Equiv.swap a b).injective.map_swap, Equiv.swap_apply_of_ne_of_ne (Ne.symm e) (Ne.symm e')])
  --> V : 0 ≤ Qf VV fun x => ∑ j ∈ s, F j x
  have E (x) : en VV (fun x => ∑ j ∈ s, F j x) x = ∑ j ∈ s, en VV (F j) x := by
    obtain ⟨k,ks,hk⟩ : ∃ k ∈ s, ∀ j ∈ s, j ≠ k → x ∘ Equiv.swap i j ∉ tsupport ψ := by
      by_cases e : ∃ k ∈ s, x ∘ Equiv.swap i k ∈ tsupport ψ
      --> e : ∃ k ∈ s, x ∘ ⇑(Equiv.swap i k) ∈ tsupport ψ
      · obtain ⟨k,a,b⟩ := e
        --> k : Fin 15;  a : k ∈ s;  b : x ∘ ⇑(Equiv.swap i k) ∈ tsupport ψ
        refine ⟨k,a,fun j _ n c => ?_⟩
        --> j : Fin 15;  x✝ : j ∈ s;  n : j ≠ k;  c : x ∘ ⇑(Equiv.swap i j) ∈ tsupport ψ  ⊢ False
        have u := (r _ c).1
        --> u : R < ‖(x ∘ ⇑(Equiv.swap i j)) i‖
        have v := (r _ b).2 (Equiv.swap i k j) (by clear * - n; /-> ⊢ (Equiv.swap i k) j ≠ i -/ grind)
        --> v : ‖(x ∘ ⇑(Equiv.swap i k)) ((Equiv.swap i k) j)‖ ≤ R
        simp at u v; /-> u : R < ‖x j‖;  v : ‖x j‖ ≤ R -/ linarith
      --> e : ¬∃ k ∈ s, x ∘ ⇑(Equiv.swap i k) ∈ tsupport ψ
      · exact ⟨i,is,fun j a _ b => e ⟨j,a,b⟩⟩
    have a (j) (u : j ∈ s) (v : j ≠ k) : F j x = 0 := by simp [F, image_eq_zero_of_notMem_tsupport (hk j u v)]
    have b (l j) (u : j ∈ s) (v : j ≠ k) : gr (F j) x l = 0 := by simp only [F, gr_cm (h.perm _), gr_perm h, gr0 (hk j u v), smul_zero]
    rw [sum_eq_single_of_mem (f := fun j => en VV (F j) x) k ks fun j u v => by simp [en,Kin,a j u v,b _ j u v]]
    --> ⊢ en VV (fun x => ∑ j ∈ s, F j x) x = en VV (F k) x
    simp only [en,Kin,gr_sum fun j => (t j).d, sum_eq_single_of_mem k ks a, fun l => sum_eq_single_of_mem k ks (b l)]
  have Q (j) : ∫ x, en VV (F j) x = Qf VV ψ := by
    refine (Qf_cm (h.perm _) _ _).trans ?_; rw [Qf_perm h]; /-> ⊢ (if j = i then 1 else -1) ^ 2 * Qf VV ψ = Qf VV ψ -/ split_ifs <;> simp
  rw [Qf, funext E, integral_finset_sum _ fun j _ => (t j).e VV_li] at V
  --> V : 0 ≤ ∑ i ∈ s, ∫ (a : Cf), en VV (F i) a
  simp only [Q, sum_const, nsmul_eq_mul] at V
  --> V : 0 ≤ ↑(#s) * Qf VV ψ
  exact nonneg_of_mul_nonneg_right V (Nat.cast_pos.2 (card_pos.2 ⟨i,is⟩))
def Vi (i : Fin 15) (x : Cf) := (∑ j, 1/‖x i-x j‖)-pot (x i)
def Ui (i : Fin 15) (x : Cf) := VV x-Vi i x
lemma Ui_li (i) : LocallyIntegrable (Ui i) := VV_li.sub ((li_sum fun j => zz_li (i,.inl j)).sub (li_sum fun n => zz_l (i,.inr n) _))
lemma Ui_e (i x) : Ui i x = (∑ a : Fin 14, ∑ b : Fin 14, 1/‖x (i.succAbove a)-x (i.succAbove b)‖)/2-∑ a : Fin 14, pot (x (i.succAbove a))+E0 := by
  simp only [Ui,Vi,VV_e,Fin.sum_univ_succAbove _ i, sum_add_distrib, sub_self, norm_zero, div_zero, norm_sub_rev (x i)]; /-> ⊢ (0 + ∑ x_1, 1 / ‖x (i.succAbove x_1) - x i‖ + (∑ x_1, 1 / ‖x (i.succAbove x_1) - x i‖ + ∑ x_1, ∑ i_1, 1 / ‖x (i.succAbove x_1) - x (i.succAbove i_1)‖)) / 2 - (pot (x i) + ∑ i_1, pot (x (i.succAbove i_1))) + E0 - (0 + ∑ x_1, 1 / ‖x (i.succAbove x_1) - x i‖ - pot (x i)) = (∑ x_1, ∑ i_1, 1 / ‖x (i.succAbove x_1) - x (i.succAbove i_1)‖) / 2 - ∑ i_1, pot (x (i.succAbove i_1)) + E0 -/ ring
lemma far2 (h : T1 ψ) {i} (p : Po i ψ) : 0 ≤ Qf (Ui i) ψ-1/2*∫ x, ‖gr ψ x i‖^2 := by
  obtain ⟨R,R0,hR⟩ := h.s.isBounded.exists_pos_norm_le
  --> R : ℝ;  R0 : R > 0;  hR : ∀ x ∈ tsupport ψ, ‖x‖ ≤ R
  have k (t : ℝ) (t0 : 0 < t) (t1 : t < 1) : 0 ≤ Qf (Ui i) ψ+(t^2-1)/2*(∫ x, ‖gr ψ x i‖^2)+15*t*Nn ψ := by
    obtain ⟨b,hb⟩ := exists_norm_eq Space (c := 2*R+1) (by positivity)
    --> b : Space;  hb : ‖b‖ = 2 * R + 1
    let c (j) : ℝ := if j=i then t else 1
    have c0 (j) : c j ≠ 0 := by simp only [c]; /-> ⊢ (if j = i then t else 1) ≠ 0 -/ split_ifs <;> positivity
    let D : Cf ≃L[ℝ] Cf := (LinearEquiv.piCongrRight fun j => LinearEquiv.smulOfNeZero ℝ Space (c j) (c0 j)).toContinuousLinearEquiv
    have De (x j) : D x j = c j • x j := rfl
    let Φ := D.toHomeomorph.trans (Homeomorph.addRight (Pi.single i b))
    have e (x j) : Φ x j = if j=i then t•x i+b else x j := by
      change D x j+(Pi.single i b : Cf) j = _; /-> ⊢ D x j + Pi.single i b j = if j = i then t • x i + b else x j -/ by_cases e : j=i <;> simp [De,c,e]
    have d (x) : HasFDerivAt Φ (D : Cf →L[ℝ] Cf) x := D.hasFDerivAt.add_const _
    have T : T1 fun x => ψ (Φ x) := ⟨h.d.comp (D.contDiff.add contDiff_const), h.s.comp_homeomorph Φ⟩
    clear_value Φ
    have r (x) (hx : x ∈ tsupport fun x => ψ (Φ x)) : R+1/t ≤ ‖x i‖ ∧ ∀ j ≠ i, ‖x j‖ ≤ R := by
      have u (j) := (norm_le_pi_norm _ j).trans (hR _ (tsupport_comp_subset_preimage ψ Φ.continuous hx))
      --> u : ∀ (j : Fin 15), ‖Φ x j‖ ≤ R
      refine ⟨?_, fun j n => by simpa [e,n] using u j⟩
      --> ⊢ R + 1 / t ≤ ‖x i‖
      have u := u i; have v := norm_sub_le (t•x i+b) (t•x i)
      --> u : ‖Φ x i‖ ≤ R;  v : ‖t • x i + b - t • x i‖ ≤ ‖t • x i + b‖ + ‖t • x i‖
      simp [e, norm_smul, abs_of_pos t0] at u v
      --> u : ‖t • x i + b‖ ≤ R;  v : ‖b‖ ≤ ‖t • x i + b‖ + t * ‖x i‖
      field_simp; /-> ⊢ R * t + 1 ≤ t * ‖x i‖ -/ nlinarith
    have ti : 0 < 1/t := by positivity
    have V := far1 T (i := i) (R := R) (fun a b u v w z x => by
      --> hb : ‖b✝‖ = 2 * R + 1;  e : ∀ (x : Cf) (j : Fin 15), Φ x j = if j = i then t • x i + b✝ else x j
      --> a b : Fin 15;  u : a ≠ i;  v : b ≠ i;  w : a ≠ b;  z : ↑a < 8 ↔ ↑b < 8;  x : Fin 15 → Space
      --> ⊢ ψ (Φ (x ∘ ⇑(Equiv.swap a b))) = -ψ (Φ x)
      beta_reduce; rw [← p a b u v w z]; congr 1; funext j; simp only [Function.comp_apply,e]; clear * - u v; grind) fun x hx => ⟨by linarith [(r x hx).1], (r x hx).2⟩
    --> V : 0 ≤ Qf VV fun x => ψ (Φ x)
    have g (x j) : gr (fun x => ψ (Φ x)) x j = c j • gr ψ (Φ x) j := ext_inner_right ℝ fun v => by
      --> x : Cf;  j : Fin 15;  v : Space  ⊢ ⟪gr (fun x => ψ (Φ x)) x j, v⟫ = ⟪c j • gr ψ (Φ x) j, v⟫
      rw [real_inner_smul_left, ← real_inner_smul_right]; apply gr_comp h (d x)
      --> ⊢ ↑D (Pi.single j v) = Pi.single j (c j • v)
      funext l; /-> l : Fin 15  ⊢ ↑D (Pi.single j v) l = Pi.single j (c j • v) l -/ by_cases e : l=j <;> simp [De,e]
    have N := ((ng (h.e (Ui_li i))).add (ngm (h.g i) ((t^2-1)/2))).add (ngm h.n (15*t))
    --> N : Ng (fun x => en (Ui i) ψ x + (t ^ 2 - 1) / 2 * ‖gr ψ x i‖ ^ 2 + 15 * t * ψ x ^ 2) (((∫ (x : Cf), en (Ui i) ψ x) + (t ^ 2 - 1) / 2 * ∫ (x : Cf), ‖gr ψ x i‖ ^ 2) + 15 * t * ∫ (x : Cf), ψ x ^ 2)
    refine le_trans ?_ (((covn Φ.bijective d N.1).le ((T.e VV_li).const_mul |(D : Cf →L[ℝ] Cf).det|) fun x => mul_le_mul_of_nonneg_left ?_ (abs_nonneg _)).trans N.2)
    --> ⊢ 0 ≤ ∫ (x : Cf), |(↑D).det| * en VV (fun x => ψ (Φ x)) x
    · rw [integral_const_mul]; /-> ⊢ 0 ≤ |(↑D).det| * ∫ (a : Cf), en VV (fun x => ψ (Φ x)) a -/ exact mul_nonneg (abs_nonneg _) V
    --> x : Cf
    --> ⊢ en VV (fun x => ψ (Φ x)) x ≤ en (Ui i) ψ (Φ x) + (t ^ 2 - 1) / 2 * ‖gr ψ (Φ x) i‖ ^ 2 + 15 * t * ψ (Φ x) ^ 2
    have u : Ui i (Φ x) = Ui i x := by simp [Ui_e,e]
    have v : Vi i x*ψ (Φ x)^2 ≤ 15*t*ψ (Φ x)^2 := by
      by_cases z : ψ (Φ x) = 0
      --> z : ψ (Φ x) = 0
      · simp [z]
      --> z : ¬ψ (Φ x) = 0
      obtain ⟨r1,r2⟩ := r x (subset_tsupport _ z)
      --> r1 : R + 1 / t ≤ ‖x i‖;  r2 : ∀ (j : Fin 15), j ≠ i → ‖x j‖ ≤ R
      have : ∑ j, 1/‖x i-x j‖ ≤ ∑ j : Fin 15, t := sum_le_sum fun j _ => by
        --> j : Fin 15;  x✝ : j ∈ univ  ⊢ 1 / ‖x i - x j‖ ≤ t
        by_cases n : j=i
        --> n : j = i
        · simp [n,t0.le]
        --> n : ¬j = i
        have : 1/t ≤ ‖x i-x j‖ := by linarith [r2 j n, norm_sub_norm_le (x i) (x j)]
        simpa using one_div_le_one_div_of_le ti this
      gcongr; simp [Vi] at this ⊢; /-> this : ∑ x_1, ‖x i - x x_1‖⁻¹ ≤ 15 * t  ⊢ ∑ x_1, ‖x i - x x_1‖⁻¹ ≤ 15 * t + pot (x i) -/ linarith [pot0 (x i)]
    simp only [en,u,Kin,g,Fin.sum_univ_succAbove _ i]
    --> ⊢ ‖c i • gr ψ (Φ x) i‖ ^ 2 / 2 + ∑ i_1, ‖c (i.succAbove i_1) • gr ψ (Φ x) (i.succAbove i_1)‖ ^ 2 / 2 + VV x * ψ (Φ x) ^ 2 ≤ ‖gr ψ (Φ x) i‖ ^ 2 / 2 + ∑ i_1, ‖gr ψ (Φ x) (i.succAbove i_1)‖ ^ 2 / 2 + Ui i x * ψ (Φ x) ^ 2 + … + 15 * t * ψ (Φ x) ^ 2
    simp [c,Ui,norm_smul,mul_pow]; /-> ⊢ t ^ 2 * ‖gr ψ (Φ x) i‖ ^ 2 / 2 + ∑ x_1, ‖gr ψ (Φ x) (i.succAbove x_1)‖ ^ 2 / 2 + VV x * ψ (Φ x) ^ 2 ≤ ‖gr ψ (Φ x) i‖ ^ 2 / 2 + ∑ x_1, ‖gr ψ (Φ x) (i.succAbove x_1)‖ ^ 2 / 2 + (VV x - Vi i x) * ψ (Φ x) ^ 2 + … + 15 * t * ψ (Φ x) ^ 2 -/ linarith
  have c : Continuous fun t : ℝ => Qf (Ui i) ψ+(t^2-1)/2*(∫ x, ‖gr ψ x i‖^2)+15*t*Nn ψ := by fun_prop
  have := ge_of_tendsto (c.continuousWithinAt (s := Set.Ioi 0) (x := 0)) (mem_of_superset (Ioo_mem_nhdsGT one_pos) fun t h => k t h.1 h.2)
  --> this : 0 ≤ (fun t => (Qf (Ui i) ψ + (t ^ 2 - 1) / 2 * ∫ (x : Cf), ‖gr ψ x i‖ ^ 2) + 15 * t * Nn ψ) 0
  linarith
lemma far3 (h : T1 ψ) (p : Pauli 8 ψ) {P : Space → ℝ} (c : ContDiff ℝ 1 P) (P0 : ∀ y, 0 < P y) (i) :
    Ng (fun x => P (x i)*(‖gr ψ x i‖^2/2+Vi i x*ψ x^2-en VV ψ x)) 0 := by
  have s := c.sqrt fun y => (P0 y).ne'
  --> s : ContDiff ℝ 1 fun y => √(P y)
  have s' : ContDiff ℝ 1 fun x : Cf => √(P (x i)) := s.comp (contDiff_apply ℝ Space i)
  have T := h.mul s'
  --> T : T1 fun x => √(P (x i)) * ψ x
  have := far2 T (i := i) fun a b u v w z x => by simp [p a b w z, Equiv.swap_apply_of_ne_of_ne u.symm v.symm]
  --> this : 0 ≤ (Qf (Ui i) fun x => √(P (x i)) * ψ x) - 1 / 2 * ∫ (x : Cf), ‖gr (fun x => √(P (x i)) * ψ x) x i‖ ^ 2
  refine ((ngm (T.e (Ui_li i)) (-1)).add (ngm (T.g i) (1/2))).cg (fun x => ?_) (by unfold Qf at this; /-> this : 0 ≤ (∫ (x : Cf), en (Ui i) (fun x => √(P (x i)) * ψ x) x) - …  ⊢ (-1 * ∫ (x : Cf), en (Ui i) (fun x => √(P (x i)) * ψ x) x) + 1 / 2 * ∫ (x : Cf), ‖gr (fun x => √(P (x i)) * ψ x) x i‖ ^ 2 ≤ 0 -/ linarith)
  --> x : Cf
  --> ⊢ -1 * en (Ui i) (fun x => √(P (x i)) * ψ x) x + 1 / 2 * ‖gr (fun x => √(P (x i)) * ψ x) x i‖ ^ 2 = …
  simp only [en,Kin,Fin.sum_univ_succAbove _ i, gr_mul s' h.d, gr_one s, Fin.succAbove_ne, if_false, smul_zero, add_zero, norm_smul, mul_pow, Real.norm_eq_abs, sq_abs, Real.sq_sqrt (P0 _).le, mul_div_assoc, ← mul_sum, Ui]; /-> ⊢ -1 * (‖√(P (x i)) • gr ψ x i + ψ x • if True then gradient (fun y => √(P y)) (x i) else 0‖ ^ 2 / 2 + P (x i) * ∑ i_1, ‖gr ψ x (i.succAbove i_1)‖ ^ 2 / 2 + (VV x - Vi i x) * (P (x i) * ψ x ^ 2)) + 1 / 2 * ‖√(P (x i)) • gr ψ x i + ψ x • if True then gradient (fun y => √(P y)) (x i) else 0‖ ^ 2 = P (x i) * (… - (‖gr ψ x i‖ ^ 2 / 2 + ∑ i_1, ‖gr ψ x (i.succAbove i_1)‖ ^ 2 / 2 + VV x * ψ x ^ 2)) -/ ring
lemma bsum {f : Fin 15 → ℝ} {C} (h : ∀ i, |f i| ≤ C) : |∑ i, f i| ≤ 15*C :=
  (abs_sum_le_sum_abs _ _).trans ((sum_le_sum fun i _ => h i).trans (by simp))
lemma lin {q : Space → ℝ} (c : ContDiff ℝ 1 q) (k : ℝ) (s : HasCompactSupport fun y => q y-k) : ∃ C, ∀ ψ, T1 ψ → Pauli 8 ψ → ∀ t > 0,
    Ng (fun x => ∑ i, (q (x i)*en VV ψ x+ψ x*fderiv ℝ q (x i) (gr ψ x i)/2)) (Qf VV ψ/(2*t)+t*C*Qf SS ψ) := by
  obtain ⟨A,hA⟩ := s.exists_bound_of_continuous (by fun_prop)
  --> A : ℝ;  hA : ∀ (x : Space), ‖q x - k‖ ≤ A
  have s' := s.fderiv ℝ; rw [funext fun y => fderiv_sub_const (𝕜 := ℝ) (f := q) (x := y) k] at s'
  --> s' : HasCompactSupport (fderiv ℝ q)
  obtain ⟨B,hB⟩ := s'.exists_bound_of_continuous (c.continuous_fderiv one_ne_zero)
  --> B : ℝ;  hB : ∀ (x : Space), ‖fderiv ℝ q x‖ ≤ B
  let m (x : Cf) := ∑ i, q (x i)
  have mc : ContDiff ℝ 1 m := by fun_prop
  obtain ⟨M,hM⟩ : ∃ M, ∀ x, |m x| ≤ M := ⟨_, fun x => bsum (C := A+|k|) fun i => by have : |q (x i)-k| ≤ A := hA _; /-> x : Cf;  i : Fin 15  ⊢ |q (x i)| ≤ A + |k| -/ linarith [abs_sub_abs_le_abs_sub (q (x i)) k]⟩
  have gm (x i) : gr m x i = gradient q (x i) := by
    rw [gr_sum (F := fun i x => q (x i)) (by fun_prop)]; /-> ⊢ ∑ j, gr (fun x => q (x j)) x i = gradient q (x i) -/ simp [gr_one c]
  refine ⟨(2*M^2+15*B^2)/2, fun ψ h p t t0 => ?_⟩
  --> ψ : Cf → ℝ;  h : T1 ψ;  p : Pauli 8 ψ;  t : ℝ;  t0 : t > 0
  --> ⊢ Ng … (Qf VV ψ / (2 * t) + t * ((2 * M ^ 2 + 15 * B ^ 2) / 2) * Qf SS ψ)
  have T := h.mul mc
  --> T : T1 fun x => m x * ψ x
  have mc' : ContDiff ℝ 1 fun x => 1-t*m x := by fun_prop
  have U := h.mul mc'
  --> U : T1 fun x => (1 - t * m x) * ψ x
  have V := var U fun i j u v x => by
    --> i j : Fin 15;  u : i ≠ j;  v : ↑i < 8 ↔ ↑j < 8;  x : Fin 15 → Space
    --> ⊢ (1 - t * m (x ∘ ⇑(Equiv.swap i j))) * ψ (x ∘ ⇑(Equiv.swap i j)) = -((1 - t * m x) * ψ x)
    have : m (x ∘ Equiv.swap i j) = m x := Equiv.sum_comp (Equiv.swap i j) fun i => q (x i)
    simp [this,p i j u v]
  --> V : 0 ≤ Qf VV fun x => (1 - t * m x) * ψ x
  have b : Qf VV (fun x => m x*ψ x) ≤ (2*M^2+15*B^2)*Qf SS ψ := (ngm (h.e SS_li) _).le (T.e VV_li) fun x => by
    --> x : Cf  ⊢ en VV (fun x => m x * ψ x) x ≤ (2 * M ^ 2 + 15 * B ^ 2) * en SS ψ x
    have a : Kin (fun x => m x*ψ x) x ≤ ∑ i, (2*m x^2*(‖gr ψ x i‖^2/2)+B^2*ψ x^2) := sum_le_sum fun i _ => by
      --> i : Fin 15;  x✝ : i ∈ univ
      --> ⊢ ‖gr (fun x => m x * ψ x) x i‖ ^ 2 / 2 ≤ 2 * m x ^ 2 * (‖gr ψ x i‖ ^ 2 / 2) + B ^ 2 * ψ x ^ 2
      have : ‖gradient q (x i)‖ ≤ B := by simpa [gradient] using hB (x i)
      rw [gr_mul mc h.d,gm]; grw [norm_add_le, add_sq_le]; simp only [norm_smul,mul_pow,Real.norm_eq_abs,sq_abs]; grw [this]; /-> ⊢ 2 * (m x ^ 2 * ‖gr ψ x i‖ ^ 2 + ψ x ^ 2 * B ^ 2) / 2 ≤ 2 * m x ^ 2 * (‖gr ψ x i‖ ^ 2 / 2) + B ^ 2 * ψ x ^ 2 -/ linarith
    rw [sum_add_distrib,← mul_sum,← Kin] at a; simp only [sum_const, card_univ, Fintype.card_fin, nsmul_eq_mul] at a
    --> a : Kin (fun x => m x * ψ x) x ≤ 2 * m x ^ 2 * Kin ψ x + ↑15 * (B ^ 2 * ψ x ^ 2)
    obtain ⟨b1,b2,b3⟩ := hb ψ x
    --> b1 : 0 ≤ en SS ψ x;  b2 : ψ x ^ 2 + Kin ψ x + Sg x * ψ x ^ 2 ≤ en SS ψ x
    --> b3 : |en VV ψ x| ≤ en SS ψ x
    have b4 := mul_nonneg (Sg0 x) (sq_nonneg (ψ x))
    --> b4 : 0 ≤ Sg x * ψ x ^ 2
    have u : m x^2*(Kin ψ x+en VV ψ x) ≤ M^2*(2*en SS ψ x) := by
      trans m x^2*(2*en SS ψ x)
      --> ⊢ m x ^ 2 * (Kin ψ x + en VV ψ x) ≤ m x ^ 2 * (2 * en SS ψ x)
      · gcongr; /-> ⊢ Kin ψ x + en VV ψ x ≤ 2 * en SS ψ x -/ linarith [le_of_abs_le b3, sq_nonneg (ψ x)]
      --> ⊢ m x ^ 2 * (2 * en SS ψ x) ≤ M ^ 2 * (2 * en SS ψ x)
      · rw [← sq_abs]; /-> ⊢ |m x| ^ 2 * (2 * en SS ψ x) ≤ M ^ 2 * (2 * en SS ψ x) -/ grw [hM]
    have v : B^2*ψ x^2 ≤ B^2*en SS ψ x := by gcongr; /-> ⊢ ψ x ^ 2 ≤ en SS ψ x -/ linarith [Kin0 ψ x]
    push_cast at a; unfold en at u v ⊢; /-> a : Kin (fun x => m x * ψ x) x ≤ 2 * m x ^ 2 * Kin ψ x + 15 * (B ^ 2 * ψ x ^ 2);  u : m x ^ 2 * (Kin ψ x + (Kin ψ x + VV x * ψ x ^ 2)) ≤ M ^ 2 * (2 * (Kin ψ x + SS x * ψ x ^ 2));  v : B ^ 2 * ψ x ^ 2 ≤ B ^ 2 * (Kin ψ x + SS x * ψ x ^ 2)  ⊢ Kin (fun x => m x * ψ x) x + VV x * (fun x => m x * ψ x) x ^ 2 ≤ (2 * M ^ 2 + 15 * B ^ 2) * (Kin ψ x + SS x * ψ x ^ 2) -/ linarith
  refine ((((ng (h.e VV_li)).add (ngm (U.e VV_li) (-1))).add (ngm (T.e VV_li) (t^2))).mul (1/(2*t)) (by positivity)).cg (fun x => ?_) ?_
  --> x : Cf
  --> ⊢ 1 / (2 * t) * (en VV ψ x + -1 * en VV (fun x => (1 - t * m x) * ψ x) x + t ^ 2 * en VV (fun x => m x * ψ x) x) = …
  · have g (i) : gr (fun x => 1-t*m x) x i = -t • gr m x i := by
      simp [gr, fderiv_const_sub, fderiv_const_mul (mc.differentiable one_ne_zero x)]
    have : Kin (fun x => (1-t*m x)*ψ x) x = (1-2*t*m x)*Kin ψ x+t^2*Kin (fun x => m x*ψ x) x-2*t*∑ i, ψ x*fderiv ℝ q (x i) (gr ψ x i)/2 := by
      simp only [Kin,mul_sum,← sum_add_distrib,← sum_sub_distrib]; refine sum_congr rfl fun i _ => ?_
      --> i : Fin 15;  x✝ : i ∈ univ
      --> ⊢ ‖gr (fun x => (1 - t * m x) * ψ x) x i‖ ^ 2 / 2 = (1 - 2 * t * m x) * (‖gr ψ x i‖ ^ 2 / 2) + t ^ 2 * (‖gr (fun x => m x * ψ x) x i‖ ^ 2 / 2) - 2 * t * (ψ x * (fderiv ℝ q (x i)) (gr ψ x i) / 2)
      have : fderiv ℝ q (x i) (gr ψ x i) = ⟪gr ψ x i, gr m x i⟫ := by rw [real_inner_comm,gm]; /-> ⊢ (fderiv ℝ q (x i)) (gr ψ x i) = ⟪gradient q (x i), gr ψ x i⟫ -/ simp [gradient]
      rw [gr_mul mc' h.d, gr_mul mc h.d, g, this]
      --> ⊢ ‖(1 - t * m x) • gr ψ x i + ψ x • -t • gr m x i‖ ^ 2 / 2 = … + t ^ 2 * (‖m x • gr ψ x i + ψ x • gr m x i‖ ^ 2 / 2) - 2 * t * (ψ x * ⟪gr ψ x i, gr m x i⟫ / 2)
      simp only [norm_add_sq_real,norm_smul,mul_pow,Real.norm_eq_abs,sq_abs,real_inner_smul_left,real_inner_smul_right]; /-> ⊢ ((1 - t * m x) ^ 2 * ‖gr ψ x i‖ ^ 2 + 2 * (ψ x * (-t * ((1 - t * m x) * ⟪gr ψ x i, gr m x i⟫))) + ψ x ^ 2 * ((-t) ^ 2 * ‖gr m x i‖ ^ 2)) / 2 = … + t ^ 2 * ((m x ^ 2 * ‖gr ψ x i‖ ^ 2 + 2 * (ψ x * (m x * ⟪gr ψ x i, gr m x i⟫)) + ψ x ^ 2 * ‖gr m x i‖ ^ 2) / 2) - … -/ ring
    rw [sum_add_distrib,← sum_mul]; simp only [en,this]; change _ = m x*_+_; field_simp; /-> ⊢ Kin ψ x + VV x * ψ x ^ 2 + -(Kin ψ x * (1 - 2 * t * m x) + t ^ 2 * Kin (fun x => m x * ψ x) x - 2 * t * ∑ x_1, ψ x * (fderiv ℝ q (x x_1)) (gr ψ x x_1) / 2 + VV x * ψ x ^ 2 * (1 - t * m x) ^ 2) + t ^ 2 * (Kin (fun x => m x * ψ x) x + VV x * ψ x ^ 2 * m x ^ 2) = 2 * t * ((Kin ψ x + VV x * ψ x ^ 2) * m x + ∑ x_1, ψ x * (fderiv ℝ q (x x_1)) (gr ψ x x_1) / 2) -/ ring
  --> ⊢ 1 / (2 * t) * (((∫ (x : Cf), en VV ψ x) + -1 * ∫ (x : Cf), en VV (fun x => (1 - t * m x) * ψ x) x) + t ^ 2 * ∫ (x : Cf), en VV (fun x => m x * ψ x) x) ≤ Qf VV ψ / (2 * t) + …
  · change _*(Qf VV ψ+_*Qf VV _+_*Qf VV _) ≤ _
    --> ⊢ 1 / (2 * t) * ((Qf VV ψ + -1 * Qf VV fun x => (1 - t * m x) * ψ x) + t ^ 2 * Qf VV fun x => m x * ψ x) ≤ …
    grw [b]; generalize Qf VV (fun x => (1-t*m x)*ψ x) = z at V; field_simp; /-> z : ℝ;  V : 0 ≤ z  ⊢ Qf VV ψ + -z + t ^ 2 * (2 * M ^ 2 + 15 * B ^ 2) * Qf SS ψ ≤ Qf VV ψ + t ^ 2 * (2 * M ^ 2 + 15 * B ^ 2) * Qf SS ψ -/ linarith
end
section
variable {ψ : Cf → ℝ}
open BoundedContinuousFunction in
lemma detx {ι : Type} [Fintype ι] [DecidableEq ι] (b : Module.Basis ι ℝ Cf) {M : Cf → Cf →L[ℝ] Cf} (c : Continuous M) {L} (l : ∀ x, ‖M x‖ ≤ L) :
    ∃ C, ∀ t : ℝ, |t| ≤ 1 → ∀ x, |(1+t•M x).det-1-t*∑ i, b.repr (M x (b i)) i| ≤ C*t^2 := by
  let N : Matrix ι ι (Cf →ᵇ ℝ) := .of fun i j => (((b.coord i).toContinuousLinearMap.comp (ContinuousLinearMap.apply ℝ Cf (b j))).compLeftContinuousBounded Cf) (ofNormedAddCommGroup M c L l)
  have Ne (i j x) : N i j x = b.repr (M x (b j)) i := rfl
  clear_value N
  obtain ⟨p,hp⟩ : ∃ p : Polynomial (Cf →ᵇ ℝ), ∀ r, (1+r•N).det = 1+N.trace*r+p.eval r*r^2 := ⟨_, fun r => Matrix.det_one_add_smul r N⟩
  obtain ⟨C,hC⟩ := (isCompact_Icc (a := (-1:ℝ)) (b := 1)).exists_bound_of_continuousOn (f := fun t => p.eval (t•1)) (by fun_prop)
  --> C : ℝ;  hC : ∀ x ∈ Set.Icc (-1) 1, ‖Polynomial.eval (x • 1) p‖ ≤ C
  refine ⟨C, fun t ht x => ?_⟩
  --> t : ℝ;  ht : |t| ≤ 1;  x : Cf
  let e : (Cf →ᵇ ℝ) →+* ℝ := ⟨⟨⟨fun f => f x,rfl⟩,fun _ _ => rfl⟩,rfl,fun _ _ => rfl⟩
  have ea (f) : e f = f x := rfl
  clear_value e
  have : (1+t•M x).det = e (1+(t•1 : Cf →ᵇ ℝ)•N).det := by
    rw [e.map_det, ContinuousLinearMap.det, ← LinearMap.det_toMatrix b]; congr 1; ext i j
    --> i j : ι  ⊢ (LinearMap.toMatrix b b) (↑(1 + t • M x)) i j = e.mapMatrix (1 + (t • 1) • N) i j
    by_cases h : i=j <;> simp [LinearMap.toMatrix_apply,ea,Ne,h]
  have v : |p.eval (t•1) x| ≤ C := (norm_coe_le_norm _ x).trans (hC t (abs_le.1 ht))
  have : (1+t•M x).det-1-t*∑ i, b.repr (M x (b i)) i = p.eval (t•1) x*t^2 := by
    rw [this,hp]; simp [ea,Matrix.trace,Ne,mul_comm]; /-> ⊢ 1 + t * ∑ x_1, (b.repr ((M x) (b x_1))) x_1 + t ^ 2 * (Polynomial.eval (t • 1) p) x - 1 - t * ∑ x_1, (b.repr ((M x) (b x_1))) x_1 = t ^ 2 * (Polynomial.eval (t • 1) p) x -/ ring
  rw [this,abs_mul,abs_sq]; /-> ⊢ |(Polynomial.eval (t • 1) p) x| * t ^ 2 ≤ C * t ^ 2 -/ gcongr
lemma cou2 (z g : Space) {k : ℝ} (k1 : k ≤ 1/2) (h : ‖g‖ ≤ k*‖z‖) : |1/‖z-g‖-1/‖z‖-⟪z,g⟫/‖z‖^3| ≤ 4*k^2/‖z‖ := by
  by_cases z0 : z = 0
  --> z0 : z = 0
  · simp_all
  --> z0 : ¬z = 0
  have r0 := norm_pos_iff.2 z0
  --> r0 : 0 < ‖z‖
  have e : ⟪z,g⟫ = (‖z‖^2+‖g‖^2-‖z-g‖^2)/2 := by rw [norm_sub_sq_real]; /-> ⊢ ⟪z, g⟫ = (‖z‖ ^ 2 + ‖g‖ ^ 2 - (‖z‖ ^ 2 - 2 * ⟪z, g⟫ + ‖g‖ ^ 2)) / 2 -/ ring
  have a := norm_sub_norm_le z g; have b := norm_sub_le z g; have g0 := norm_nonneg g
  --> a : ‖z‖ - ‖g‖ ≤ ‖z - g‖;  b : ‖z - g‖ ≤ ‖z‖ + ‖g‖;  g0 : 0 ≤ ‖g‖
  rw [e]; generalize ‖z‖ = r, ‖z-g‖ = s, ‖g‖ = γ at *
  --> r s γ : ℝ;  h : γ ≤ k * r;  r0 : 0 < r;  e : ⟪z, g⟫ = (r ^ 2 + γ ^ 2 - s ^ 2) / 2;  a : r - γ ≤ s
  --> b : s ≤ r + γ;  g0 : 0 ≤ γ  ⊢ |1 / s - 1 / r - (r ^ 2 + γ ^ 2 - s ^ 2) / 2 / r ^ 3| ≤ 4 * k ^ 2 / r
  have s1 : r/2 ≤ s := by nlinarith
  have s0 : 0 < s := by linarith
  rw [show 1/s-1/r-(r^2+γ^2-s^2)/2/r^3 = (r-s)^2*(2*r+s)/(2*s*r^3)-γ^2/(2*r^3) by field_simp; /-> ⊢ r ^ 2 * (r - s) * 2 - s * (r ^ 2 + γ ^ 2 - s ^ 2) = (r - s) ^ 2 * (r * 2 + s) - s * γ ^ 2 -/ ring]
  --> ⊢ |(r - s) ^ 2 * (2 * r + s) / (2 * s * r ^ 3) - γ ^ 2 / (2 * r ^ 3)| ≤ 4 * k ^ 2 / r
  have u : (r-s)^2 ≤ (k*r)^2 := sq_le_sq' (by linarith) (by linarith)
  grw [abs_sub]; rw [abs_of_nonneg (by positivity), abs_of_nonneg (by positivity)]
  --> ⊢ (r - s) ^ 2 * (2 * r + s) / (2 * s * r ^ 3) + γ ^ 2 / (2 * r ^ 3) ≤ 4 * k ^ 2 / r
  grw [u, h, show 2*r+s ≤ 7*s by linarith]; apply le_of_eq; field_simp; /-> ⊢ k ^ 2 * (7 + 1) = k ^ 2 * 2 * 4 -/ ring
lemma kin2 (ξ η : Space) (A : Space →L[ℝ] Space) {k : ℝ} (k1 : k ≤ 1/2) (h : ‖A‖ ≤ k) (e : ∀ v, ⟪η,v⟫ = ⟪ξ,v-A v⟫) :
    |‖ξ‖^2/2-‖η‖^2/2-⟪A η,η⟫| ≤ 8*k^2*(‖η‖^2/2) := by
  have k0 := (norm_nonneg _).trans h
  --> k0 : 0 ≤ k
  obtain ⟨d,rfl⟩ : ∃ d, ξ = η+d := ⟨ξ-η, by simp⟩
  --> ⊢ |‖η + d‖ ^ 2 / 2 - ‖η‖ ^ 2 / 2 - ⟪A η, η⟫| ≤ 8 * k ^ 2 * (‖η‖ ^ 2 / 2)
  have e' (v) : ⟪d,v⟫ = ⟪η+d,A v⟫ := by have := e v; rw [inner_sub_right,inner_add_left] at this; /-> this : ⟪η, v⟫ = ⟪η, v⟫ + ⟪d, v⟫ - ⟪η + d, A v⟫ -/ linarith
  have a : ‖d‖^2 ≤ (‖η‖+‖d‖)*(k*‖d‖) := by
    rw [← real_inner_self_eq_norm_sq,e']; /-> ⊢ ⟪η + d, A d⟫ ≤ (‖η‖ + ‖d‖) * (k * ‖d‖) -/ grw [real_inner_le_norm, norm_add_le, A.le_of_opNorm_le h]
  have b : ‖d‖ ≤ 2*k*‖η‖ := by
    rcases (norm_nonneg d).eq_or_lt with z|z
    --> z : 0 = ‖d‖
    · rw [← z]; /-> ⊢ 0 ≤ 2 * k * ‖η‖ -/ positivity
    --> z : 0 < ‖d‖
    · have : ‖d‖ ≤ (‖η‖+‖d‖)*k := by nlinarith
      nlinarith
  rw [show ‖η+d‖^2/2-‖η‖^2/2-⟪A η,η⟫ = ⟪d,A η⟫+‖d‖^2/2 by rw [norm_add_sq_real,real_inner_comm d,e' η,inner_add_left,real_inner_comm η]; /-> ⊢ (‖η‖ ^ 2 + 2 * (⟪η, A η⟫ + ⟪d, A η⟫) + ‖d‖ ^ 2) / 2 - ‖η‖ ^ 2 / 2 - ⟪η, A η⟫ = ⟪d, A η⟫ + ‖d‖ ^ 2 / 2 -/ ring]
  --> ⊢ |⟪d, A η⟫ + ‖d‖ ^ 2 / 2| ≤ 8 * k ^ 2 * (‖η‖ ^ 2 / 2)
  grw [abs_add_le, abs_real_inner_le_norm, A.le_of_opNorm_le h]; rw [abs_of_nonneg (by positivity)]; grw [b]; /-> ⊢ 2 * k * ‖η‖ * (k * ‖η‖) + (2 * k * ‖η‖) ^ 2 / 2 ≤ 8 * k ^ 2 * (‖η‖ ^ 2 / 2) -/ linarith
lemma bsm {ι : Type} [Fintype ι] {f g : ι → ℝ} {C} (h : ∀ i, |f i| ≤ C*g i) : |∑ i, f i| ≤ C*∑ i, g i := by
  rw [mul_sum]; /-> ⊢ |∑ i, f i| ≤ ∑ i, C * g i -/ exact (abs_sum_le_sum_abs _ _).trans (sum_le_sum fun i _ => h i)
lemma bmix {a b C : ℝ} {x} (c : 0 ≤ C) (h : |a| ≤ C*Kin ψ x) (k : |b| ≤ C*Sg x) : |a+b*ψ x^2| ≤ C*en SS ψ x := by
  grw [abs_add_le,abs_mul,h,k,← (hb ψ x).2.1]; rw [abs_sq]; /-> ⊢ C * Kin ψ x + C * Sg x * ψ x ^ 2 ≤ C * (ψ x ^ 2 + Kin ψ x + Sg x * ψ x ^ 2) -/ nlinarith [sq_nonneg (ψ x)]
def Wv (G : Space → Space) (x : Cf) := ∑ k : Ix, qq k*(⟪zz k x, G (x k.1)-G (ot x k)⟫/‖zz k x‖^3)
def vi (G : Space → Space) (ψ : Cf → ℝ) (x : Cf) := ∑ i, ⟪fderiv ℝ G (x i) (gr ψ x i), gr ψ x i⟫+Wv G x*ψ x^2
def vir (G : Space → Space) (ψ : Cf → ℝ) (x : Cf) := vi G ψ x-(∑ i, dvg G (x i))*en VV ψ x
lemma comb {J d e e' v h t A B C D : ℝ} (t0 : 0 < t) (t1 : t ≤ 1) (a : |J-1+t*d| ≤ A*t^2) (j : |J| ≤ 2) (b : |d| ≤ B) (he : |e| ≤ h) (hv : |v| ≤ C*h) (k : |e'-e-t*v| ≤ D*t^2*h) :
    e+t*(v-d*e) ≤ J*e'+(2*D+A+A*C+B*C)*t^2*h := by
  have m {a b c d : ℝ} (h : |a| ≤ c) (k : |b| ≤ d) : -(c*d) ≤ a*b := neg_le_of_abs_le (by rw [abs_mul]; /-> a✝ : |J - 1 + t * d✝| ≤ A * t ^ 2;  b✝ : |d✝| ≤ B;  he : |e| ≤ h✝;  hv : |v| ≤ C * h✝;  k✝ : |e' - e - t * v| ≤ D * t ^ 2 * h✝;  a b c : ℝ;  h : |a| ≤ c;  k : |b| ≤ d  ⊢ |a| * |b| ≤ c * d -/ exact mul_le_mul h k (abs_nonneg _) ((abs_nonneg _).trans h))
  have u : |t*v| ≤ C*h := by rw [abs_mul,abs_of_pos t0]; grw [t1]; /-> ⊢ 1 * |v| ≤ C * h -/ simpa
  have w : |-d| ≤ B := by simpa
  linarith [m j k, m a he, m a u, mul_le_mul_of_nonneg_left (m w hv) (sq_nonneg t)]
lemma flow {G : Space → Space} (c : ContDiff ℝ 1 G) (s : HasCompactSupport G) (z : ∀ n, G (Rn n) = 0) (ne : ∃ ψ, Mo.IsState ψ) :
    ∃ C D, ∀ᶠ t in 𝓝[>] (0:ℝ), ∃ φ, T1 φ ∧ Pauli 8 φ ∧ 0 < Nn φ ∧ Integrable (vir G φ) ∧ Qf VV φ+t*(∫ x, vir G φ x) ≤ C*t^2*Qf SS φ ∧ -(∫ x, vir G φ x) ≤ D*Qf SS φ := by
  have cf := c.continuous_fderiv one_ne_zero
  --> cf : Continuous (fderiv ℝ G)
  have df := c.differentiable one_ne_zero
  --> df : Differentiable ℝ G
  obtain ⟨L,hL⟩ := c.lipschitzWith_of_hasCompactSupport s one_ne_zero
  --> L : NNReal;  hL : LipschitzWith L G
  have l1 (y) : ‖fderiv ℝ G y‖ ≤ L := norm_fderiv_le_of_lipschitz ℝ hL
  have l2 (y v) := (fderiv ℝ G y).le_of_opNorm_le (l1 y) v
  --> l2 : ∀ (y v : Space), ‖(fderiv ℝ G y) v‖ ≤ ↑L * ‖v‖
  have l3 (k : Ix) (x : Cf) : ‖G (x k.1)-G (ot x k)‖ ≤ L*‖zz k x‖ := hL.norm_sub_le _ _
  let Γ (x : Cf) : Cf := fun i => G (x i)
  have Γc : ContDiff ℝ 1 Γ := by fun_prop
  have Γl : LipschitzWith L Γ := .of_dist_le_mul fun x y => (dist_pi_le_iff (by positivity)).2 fun i => (hL.dist_le_mul _ _).trans (by gcongr; /-> x y : Cf;  i : Fin 15  ⊢ dist (x i) (y i) ≤ dist x y -/ exact dist_le_pi_dist x y i)
  have Γd (x v) : fderiv ℝ Γ x v = fun i => fderiv ℝ G (x i) (v i) := (ld Γc x v).unique (hasDerivAt_pi.2 fun i => ld c (x i) (v i))
  obtain ⟨A,hA⟩ : ∃ A, ∀ t : ℝ, |t| ≤ 1 → ∀ x, |(1+t•fderiv ℝ Γ x).det-1-t*∑ i, dvg G (x i)| ≤ A*t^2 := by
    have := detx (Pi.basis fun _ : Fin 15 => (EuclideanSpace.basisFun (Fin 3) ℝ).toBasis) (Γc.continuous_fderiv one_ne_zero) fun x => norm_fderiv_le_of_lipschitz ℝ Γl
    --> this : ∃ C, ∀ (t : ℝ), |t| ≤ 1 → ∀ (x : Cf), |(1 + t • fderiv ℝ Γ x).det - 1 - t * ∑ i, ((Pi.basis fun x => (EuclideanSpace.basisFun (Fin 3) ℝ).toBasis).repr ((fderiv ℝ Γ x) ((Pi.basis fun x => (EuclideanSpace.basisFun (Fin 3) ℝ).toBasis) i))) i| ≤ C * t ^ 2
    simpa [Γd, Fintype.sum_sigma, dvg, ee, EuclideanSpace.inner_single_right] using this
  obtain ⟨B,hB⟩ : ∃ B, ∀ x : Cf, |∑ i, dvg G (x i)| ≤ B := ⟨_, fun x => bsum fun i => bsm (C := L) (g := fun _ : Fin 3 => 1) fun k => by grw [abs_real_inner_le_norm,l2]; /-> x : Cf;  i : Fin 15;  k : Fin 3  ⊢ ↑L * ‖ee k‖ * ‖ee k‖ ≤ ↑L * 1 -/ simp⟩
  have vb (φ x) : |vi G φ x| ≤ 2*L*en SS φ x := by
    refine bmix (by positivity) (bsm fun i => ?_) (bsm fun k => ?_)
    --> i : Fin 15  ⊢ |⟪(fderiv ℝ G (x i)) (gr φ x i), gr φ x i⟫| ≤ 2 * ↑L * (‖gr φ x i‖ ^ 2 / 2)
    · grw [abs_real_inner_le_norm,l2]; /-> ⊢ ↑L * ‖gr φ x i‖ * ‖gr φ x i‖ ≤ 2 * ↑L * (‖gr φ x i‖ ^ 2 / 2) -/ linarith
    --> k : Ix  ⊢ |qq k * (⟪zz k x, G (x k.1) - G (ot x k)⟫ / ‖zz k x‖ ^ 3)| ≤ 2 * ↑L * (|qq k| / ‖zz k x‖)
    · rw [abs_mul,abs_div,abs_pow,abs_norm]; grw [abs_real_inner_le_norm,l3]
      --> ⊢ |qq k| * (‖zz k x‖ * (↑L * ‖zz k x‖) / ‖zz k x‖ ^ 3) ≤ 2 * ↑L * (|qq k| / ‖zz k x‖)
      rcases (norm_nonneg (zz k x)).eq_or_lt with e|e
      --> e : 0 = ‖zz k x‖
      · simp [← e]
      --> e : 0 < ‖zz k x‖
      field_simp; /-> ⊢ |qq k| * ↑L ≤ |qq k| * ↑L * 2 -/ nlinarith [mul_nonneg (abs_nonneg (qq k)) L.coe_nonneg]
  have wb (φ x) : |vir G φ x| ≤ (2*L+B)*en SS φ x := by
    have := (hb φ x).1
    --> this : 0 ≤ en SS φ x
    unfold vir; grw [abs_sub,abs_mul,vb,(hb φ x).2.2,hB]; /-> ⊢ 2 * ↑L * en SS φ x + B * en SS φ x ≤ (2 * ↑L + B) * en SS φ x -/ linarith
  refine ⟨(2*(8*L^2)+A+A*(2*L)+B*(2*L))+2,2*L+B,?_⟩
  --> ⊢ ∀ᶠ (t : ℝ) in 𝓝[>] 0, ∃ φ, T1 φ ∧ Pauli 8 φ ∧ 0 < Nn φ ∧ Integrable (vir G φ) volume ∧ Qf VV φ + t * ∫ (x : Cf), vir G φ x ≤ (2 * (8 * ↑L ^ 2) + A + A * (2 * ↑L) + B * (2 * ↑L) + 2) * t ^ 2 * Qf SS φ ∧ -∫ (x : Cf), vir G φ x ≤ (2 * ↑L + B) * Qf SS φ
  have ev {f : ℝ → ℝ} (c : Continuous f) (h : f 0 = 0) : ∀ᶠ t in 𝓝[>] (0:ℝ), f t < 1/2 := c.continuousWithinAt.eventually_lt_const (by simp [h])
  filter_upwards [Ioo_mem_nhdsGT one_pos, ev (f := fun t => t*L) (by fun_prop) (by simp), ev (f := fun t => A*t^2+t*B) (by fun_prop) (by simp)] with t ⟨t0,t1⟩ t2 t3
  --> t : ℝ;  t0 : 0 < t;  t1 : t < 1;  t2 : t * ↑L < 1 / 2;  t3 : A * t ^ 2 + t * B < 1 / 2
  obtain ⟨_,⟨ψ,S,rfl⟩,hE⟩ := Real.lt_sInf_add_pos (s := Mo.energy '' {ψ | Mo.IsState ψ}) (Set.Nonempty.image _ ne) (pow_pos t0 2)
  --> ψ : (Fin 15 → Space) → ℝ;  S : ψ ∈ {ψ | Mo.IsState ψ}
  --> hE : Mo.energy ψ < sInf (Mo.energy '' {ψ | Mo.IsState ψ}) + t ^ 2
  have h := st1 S
  --> h : T1 ψ
  rw [st2 S, ← Particles.groundEnergy] at hE
  --> hE : Qf VV ψ + Mo.groundEnergy < Mo.groundEnergy + t ^ 2
  obtain ⟨Φ,e⟩ : ∃ Φ : Cf ≃ₜ Cf, ⇑Φ = fun x => x+(-t)•Γ x := by
    have : ApproximatesLinearOn (fun x => x+(-t)•Γ x) (ContinuousLinearEquiv.refl ℝ Cf : Cf →L[ℝ] Cf) Set.univ (1/2) := fun x _ y _ => by
      --> x : Cf;  x✝¹ : x ∈ Set.univ;  y : Cf;  x✝ : y ∈ Set.univ
      --> ⊢ ‖(fun x => x + -t • Γ x) x - (fun x => x + -t • Γ x) y - ↑(ContinuousLinearEquiv.refl ℝ Cf) (x - y)‖ ≤ ↑(1 / 2) * ‖x - y‖
      rw [show x+(-t)•Γ x-(y+(-t)•Γ y)-(ContinuousLinearEquiv.refl ℝ Cf : Cf →L[ℝ] Cf) (x-y) = (-t)•(Γ x-Γ y) by change _-(x-y) = _; module, norm_smul, norm_neg, Real.norm_of_nonneg t0.le]
      --> ⊢ t * ‖Γ x - Γ y‖ ≤ ↑(1 / 2) * ‖x - y‖
      grw [Γl.norm_sub_le]; push_cast; /-> ⊢ t * (↑L * ‖x - y‖) ≤ 1 / 2 * ‖x - y‖ -/ nlinarith [norm_nonneg (x-y)]
    exact ⟨this.toHomeomorph _ (.inr (by simp; norm_num)), rfl⟩
  have d (x) : HasFDerivAt Φ (1+(-t)•fderiv ℝ Γ x) x := by
    rw [e]; /-> ⊢ HasFDerivAt (fun x => x + -t • Γ x) (1 + -t • fderiv ℝ Γ x) x -/ exact (hasFDerivAt_id x).add ((Γc.differentiable one_ne_zero x).hasFDerivAt.const_smul (-t))
  let φ (x) := ψ (Φ x)
  have T : T1 φ := ⟨h.d.comp (by rw [e]; fun_prop), h.s.comp_homeomorph Φ⟩
  have I : Integrable (vir G φ) := by
    refine ((T.e SS_li).const_mul _).mono' ?_ (.of_forall (wb φ))
    --> ⊢ AEStronglyMeasurable (vir G φ) volume
    have := T.d; have := T.c; have := c.continuous; have := dvg_c c
    --> this✝² : ContDiff ℝ 1 φ;  this✝¹ : Continuous φ;  this✝ : Continuous G;  this : Continuous (dvg G)
    refine .sub (.add (Continuous.aestronglyMeasurable (by fun_prop)) (Measurable.aestronglyMeasurable ?_)) (.mul (Continuous.aestronglyMeasurable (by fun_prop)) (T.e VV_li).1)
    --> ⊢ Measurable fun x => Wv G x * φ x ^ 2
    unfold Wv zz; /-> ⊢ Measurable fun x => (∑ k, qq k * (⟪x k.1 - ot x k, G (x k.1) - G (ot x k)⟫ / ‖x k.1 - ot x k‖ ^ 3)) * φ x ^ 2 -/ fun_prop
  have J1 (x) := hA (-t) (by rw [abs_neg,abs_of_pos t0]; exact t1.le) x
  --> J1 : ∀ (x : Cf), |(1 + -t • fderiv ℝ Γ x).det - 1 - -t * ∑ i, dvg G (x i)| ≤ A * (-t) ^ 2
  simp only [neg_sq,neg_mul,sub_neg_eq_add] at J1
  --> J1 : ∀ (x : Cf), |(1 + -t • fderiv ℝ Γ x).det - 1 + t * ∑ i, dvg G (x i)| ≤ A * t ^ 2
  have J2 (x) : |(1+(-t)•fderiv ℝ Γ x).det| = (1+(-t)•fderiv ℝ Γ x).det ∧ (1+(-t)•fderiv ℝ Γ x).det ≤ 2 := by
    have a := abs_le.1 (J1 x); have b := abs_le.1 (hB x)
    --> a : -(A * t ^ 2) ≤ (1 + -t • fderiv ℝ Γ x).det - 1 + t * ∑ i, dvg G (x i) ∧ (1 + -t • fderiv ℝ Γ x).det - 1 + t * ∑ i, dvg G (x i) ≤ A * t ^ 2
    --> b : -B ≤ ∑ i, dvg G (x i) ∧ ∑ i, dvg G (x i) ≤ B
    rw [abs_eq_self]; /-> ⊢ 0 ≤ (1 + -t • fderiv ℝ Γ x).det ∧ (1 + -t • fderiv ℝ Γ x).det ≤ 2 -/ constructor <;> nlinarith only [a.1,a.2,b.1,b.2,t0,t3]
  have J3 (x) := (J2 x).1.trans_le (J2 x).2
  --> J3 : ∀ (x : Cf), |(1 + -t • fderiv ℝ Γ x).det| ≤ 2
  have N : 1 ≤ 2*Nn φ := by
    rw [← S.2.2.2, cov Φ.bijective d]
    --> ⊢ ∫ (x : Cf), |(1 + -t • fderiv ℝ Γ x).det| * ψ (Φ x) ^ 2 ≤ 2 * Nn φ
    exact (ngm T.n 2).le (covn Φ.bijective d h.n).1 fun x => mul_le_mul_of_nonneg_right (J3 x) (sq_nonneg _)
  have K (x) : |en VV ψ (Φ x)-en VV φ x-t*vi G φ x| ≤ 8*L^2*t^2*en SS φ x := by
    rw [show en VV ψ (Φ x)-en VV φ x-t*vi G φ x = (Kin ψ (Φ x)-Kin φ x-t*∑ i, ⟪fderiv ℝ G (x i) (gr φ x i), gr φ x i⟫)+(VV (Φ x)-VV x-t*Wv G x)*φ x^2 by simp only [en,vi,φ]; /-> ⊢ Kin ψ (Φ x) + VV (Φ x) * ψ (Φ x) ^ 2 - (Kin (fun x => ψ (Φ x)) x + VV x * ψ (Φ x) ^ 2) - t * (∑ x_1, ⟪(fderiv ℝ G (x x_1)) (gr (fun x => ψ (Φ x)) x x_1), gr (fun x => ψ (Φ x)) x x_1⟫ + Wv G x * ψ (Φ x) ^ 2) = Kin ψ (Φ x) - Kin (fun x => ψ (Φ x)) x - t * ∑ x_1, ⟪(fderiv ℝ G (x x_1)) (gr (fun x => ψ (Φ x)) x x_1), gr (fun x => ψ (Φ x)) x x_1⟫ + (VV (Φ x) - VV x - t * Wv G x) * ψ (Φ x) ^ 2 -/ ring]
    --> ⊢ |Kin ψ (Φ x) - Kin φ x - t * ∑ i, ⟪(fderiv ℝ G (x i)) (gr φ x i), gr φ x i⟫ + (VV (Φ x) - VV x - t * Wv G x) * φ x ^ 2| ≤ 8 * ↑L ^ 2 * t ^ 2 * en SS φ x
    apply bmix (by positivity)
    --> ⊢ |Kin ψ (Φ x) - Kin φ x - t * ∑ i, ⟪(fderiv ℝ G (x i)) (gr φ x i), gr φ x i⟫| ≤ 8 * ↑L ^ 2 * t ^ 2 * Kin φ x
    · rw [Kin,Kin,mul_sum,← sum_sub_distrib,← sum_sub_distrib]; refine bsm fun i => ?_
      --> i : Fin 15
      --> ⊢ |‖gr ψ (Φ x) i‖ ^ 2 / 2 - ‖gr φ x i‖ ^ 2 / 2 - t * …| ≤ 8 * ↑L ^ 2 * t ^ 2 * (‖gr φ x i‖ ^ 2 / 2)
      have := kin2 (gr ψ (Φ x) i) (gr φ x i) (t•fderiv ℝ G (x i)) t2.le (by rw [norm_smul,Real.norm_of_nonneg t0.le]; grw [l1]) fun v => gr_comp h (d x) (by
        --> v : Space  ⊢ (1 + -t • fderiv ℝ Γ x) (Pi.single i v) = Pi.single i (v - (t • fderiv ℝ G (x i)) v)
        funext j; /-> j : Fin 15  ⊢ (1 + -t • fderiv ℝ Γ x) (Pi.single i v) j = Pi.single i (v - (t • fderiv ℝ G (x i)) v) j -/ by_cases n : j=i <;> simp [Γd,n,sub_eq_add_neg])
      --> this : |‖gr ψ (Φ x) i‖ ^ 2 / 2 - ‖gr φ x i‖ ^ 2 / 2 - ⟪(t • fderiv ℝ G (x i)) (gr φ x i), gr φ x i⟫| ≤ 8 * (t * ↑L) ^ 2 * (‖gr φ x i‖ ^ 2 / 2)
      simp only [ContinuousLinearMap.smul_apply,real_inner_smul_left] at this; /-> this : |… - t * ⟪(fderiv ℝ G (x i)) (gr φ x i), gr φ x i⟫| ≤ … -/ linarith
    --> ⊢ |VV (Φ x) - VV x - t * Wv G x| ≤ 8 * ↑L ^ 2 * t ^ 2 * Sg x
    · rw [VV,VV,add_sub_add_right_eq_sub,Wv,mul_sum,← sum_sub_distrib,← sum_sub_distrib]; refine bsm fun k => ?_
      --> k : Ix
      --> ⊢ |qq k / ‖zz k (Φ x)‖ - qq k / ‖zz k x‖ - t * (qq k * (⟪zz k x, G (x k.1) - G (ot x k)⟫ / ‖zz k x‖ ^ 3))| ≤ 8 * ↑L ^ 2 * t ^ 2 * (|qq k| / ‖zz k x‖)
      have u : zz k (Φ x) = zz k x-t•(G (x k.1)-G (ot x k)) := by
        rcases k with ⟨i,j|n⟩ <;> simp [zz,ot,e,Γ,z] <;> module
      have := mul_le_mul_of_nonneg_left (cou2 (zz k x) (t•(G (x k.1)-G (ot x k))) t2.le (by rw [norm_smul,Real.norm_of_nonneg t0.le]; grw [l3]; linarith)) (abs_nonneg (qq k))
      --> this : |qq k| * |1 / ‖zz k x - t • (G (x k.1) - G (ot x k))‖ - 1 / ‖zz k x‖ - ⟪zz k x, t • (G (x k.1) - G (ot x k))⟫ / ‖zz k x‖ ^ 3| ≤ |qq k| * (4 * (t * ↑L) ^ 2 / ‖zz k x‖)
      rw [← u,← abs_mul,real_inner_smul_right] at this
      --> this : |qq k * (1 / ‖zz k (Φ x)‖ - 1 / ‖zz k x‖ - t * ⟪zz k x, G (x k.1) - G (ot x k)⟫ / ‖zz k x‖ ^ 3)| ≤ …
      refine le_trans (le_of_eq (by congr 1; ring)) (this.trans ?_)
      --> ⊢ |qq k| * (4 * (t * ↑L) ^ 2 / ‖zz k x‖) ≤ 8 * ↑L ^ 2 * t ^ 2 * (|qq k| / ‖zz k x‖)
      have : 0 ≤ |qq k| *(4*(t*L)^2/‖zz k x‖) := by positivity
      linear_combination this
  refine ⟨φ,T,fun i j u v x => ?_,by linarith,I,?_,?_⟩
  --> i j : Fin 15;  u : i ≠ j;  v : ↑i < 8 ↔ ↑j < 8;  x : Fin 15 → Space
  --> ⊢ φ (x ∘ ⇑(Equiv.swap i j)) = -φ x
  · simp only [φ,e]; /-> ⊢ ψ (x ∘ ⇑(Equiv.swap i j) + -t • Γ (x ∘ ⇑(Equiv.swap i j))) = -ψ (x + -t • Γ x) -/ exact S.2.2.1 i j u v (x+(-t)•Γ x)
  --> ⊢ Qf VV φ + t * ∫ (x : Cf), vir G φ x ≤ (2 * (8 * ↑L ^ 2) + A + A * (2 * ↑L) + B * (2 * ↑L) + 2) * t ^ 2 * Qf SS φ
  · have := ((((covn Φ.bijective d (h.e VV_li)).add (ngm (T.e SS_li) ((2*(8*L^2)+A+A*(2*L)+B*(2*L))*t^2))).add (ngm I (-t)))).le (T.e VV_li) fun x => by
      --> x : Cf
      --> ⊢ en VV φ x ≤ |(1 + -t • fderiv ℝ Γ x).det| * en VV ψ (Φ x) + (2 * (8 * ↑L ^ 2) + A + A * (2 * ↑L) + B * (2 * ↑L)) * t ^ 2 * en SS φ x + -t * vir G φ x
      rw [(J2 x).1,vir]; /-> ⊢ en VV φ x ≤ (1 + -t • fderiv ℝ Γ x).det * en VV ψ (Φ x) + … + -t * (vi G φ x - (∑ i, dvg G (x i)) * en VV φ x) -/ linarith only [comb t0 t1.le (J1 x) (J3 x) (hB x) (hb φ x).2.2 (vb φ x) (K x)]
    --> this : ∫ (x : Cf), en VV φ x ≤ ((∫ (x : Cf), en VV ψ x) + (2 * (8 * ↑L ^ 2) + A + A * (2 * ↑L) + B * (2 * ↑L)) * t ^ 2 * ∫ (x : Cf), en SS φ x) + -t * ∫ (x : Cf), vir G φ x
    have u : t^2*1 ≤ t^2*(2*Qf SS φ) := by gcongr; /-> ⊢ 1 ≤ 2 * Qf SS φ -/ linarith [NH T]
    unfold Qf at hE u ⊢; /-> hE : (∫ (x : Cf), en VV ψ x) + Mo.groundEnergy < Mo.groundEnergy + t ^ 2;  u : t ^ 2 * 1 ≤ t ^ 2 * (2 * ∫ (x : Cf), en SS φ x)  ⊢ (∫ (x : Cf), en VV φ x) + t * ∫ (x : Cf), vir G φ x ≤ … * ∫ (x : Cf), en SS φ x -/ linarith only [this,hE,u]
  --> ⊢ -∫ (x : Cf), vir G φ x ≤ (2 * ↑L + B) * Qf SS φ
  · rw [← integral_neg]; /-> ⊢ ∫ (a : Cf), -vir G φ a ≤ (2 * ↑L + B) * Qf SS φ -/ exact (ngm (T.e SS_li) _).le I.neg fun x => (neg_le_abs _).trans (wb φ x)
abbrev Dn := Space → ℝ → Space → ℝ
def Neg1 (L : Dn) := ∀ ψ, T1 ψ → ∀ i, Ng (fun x => L (x i) (ψ x) (gr ψ x i)) 0
lemma Neg1.add {L M} (h : Neg1 L) (k : Neg1 M) : Neg1 fun y u ξ => L y u ξ+M y u ξ := fun ψ t i => by simpa using (h ψ t i).add (k ψ t i)
lemma ae_ok : ∀ᵐ x : Cf, (∀ i j, i ≠ j → x i ≠ x j) ∧ ∀ i n, x i ≠ Rn n := by
  simp only [eventually_and, eventually_all]
  --> ⊢ (∀ (i i_1 : Fin 15), i ≠ i_1 → ∀ᵐ (x : Cf), x i ≠ x i_1) ∧ ∀ (i : Fin 15) (i_1 : Fin 7), ∀ᵐ (x : Cf), x i ≠ Rn i_1
  refine ⟨fun i j n => ?_, fun i n => Measure.ae_eval_ne _ _ _⟩
  --> i j : Fin 15;  n : i ≠ j  ⊢ ∀ᵐ (x : Cf), x i ≠ x j
  rw [ae_iff]; simp only [not_not]
  --> ⊢ volume {a | a i = a j} = 0
  refine Measure.addHaar_submodule volume (LinearMap.eqLocus (LinearMap.proj i : Cf →ₗ[ℝ] Space) (LinearMap.proj j)) fun h => ?_
  --> h : (LinearMap.proj i).eqLocus (LinearMap.proj j) = ⊤  ⊢ False
  have := Submodule.eq_top_iff'.1 h (Pi.single i (ee 0))
  --> this : Pi.single i (ee 0) ∈ (LinearMap.proj i).eqLocus (LinearMap.proj j)
  simp [n.symm,ee] at this
lemma abstr {G : Space → Space} {P q f U : Space → ℝ} {L : Dn} {B : ℝ} (B0 : 0 ≤ B)
    (c : ContDiff ℝ 1 G) (s : HasCompactSupport G) (z : ∀ n, G (Rn n) = 0) (Pc : ContDiff ℝ 1 P) (P0 : ∀ y, 0 < P y)
    (qc : ContDiff ℝ 1 q) (k) (qs : HasCompactSupport fun y => q y-k) (qe : ∀ y, q y = dvg G y+P y)
    (fc : Continuous f) (f0 : ∀ y, 0 ≤ f y) (hL : Neg1 L)
    (one : ∀ y, (∀ n, y ≠ Rn n) → ∀ u ξ, f y*u^2 ≤ ⟪fderiv ℝ G y ξ,ξ⟫+P y*‖ξ‖^2/2+u*fderiv ℝ q y ξ/2+L y u ξ+(U y-P y*pot y-∑ n, Zn n*(⟪y-Rn n,G y⟫/‖y-Rn n‖^3))*u^2)
    (two : ∀ x : Cf, (∀ i j, i ≠ j → x i ≠ x j) → ∑ i, U (x i) ≤ B+∑ i, ∑ j, (P (x i)*(1/‖x i-x j‖)+1/2*(⟪x i-x j,G (x i)-G (x j)⟫/‖x i-x j‖^3))) :
    Mo.groundValue (mean fun x => ∑ i, f (x i)) ∈ Set.Icc 0 B := by
  set F : Cf → ℝ := fun x => ∑ i, f (x i)
  --> ⊢ Mo.groundValue (mean F) ∈ Set.Icc 0 B
  have m0 (ψ) : 0 ≤ mean F ψ := integral_nonneg fun x => mul_nonneg (sum_nonneg fun _ _ => f0 _) (sq_nonneg _)
  by_cases ne : ∃ ψ, Mo.IsState ψ
  swap
  --> ne : ¬∃ ψ, Mo.IsState ψ
  · have : ∃ e : ℝ, 0 < e := ⟨1,one_pos⟩
    simp [Particles.groundValue, not_exists.1 ne, this, B0]
  --> ne : ∃ ψ, Mo.IsState ψ
  refine ⟨Real.sSup_nonneg' ⟨0,⟨1,one_pos,fun ψ _ _ => m0 ψ⟩,le_rfl⟩, Real.sSup_le ?_ B0⟩
  --> ⊢ ∀ x ∈ {a | ∃ ε > 0, ∀ (ψ : (Fin 15 → Space) → ℝ), Mo.IsState ψ → Mo.energy ψ ≤ Mo.groundEnergy + ε → a ≤ mean F ψ}, x ≤ B
  rintro a ⟨e,e0,H⟩
  --> a e : ℝ;  e0 : e > 0
  --> H : ∀ (ψ : (Fin 15 → Space) → ℝ), Mo.IsState ψ → Mo.energy ψ ≤ Mo.groundEnergy + e → a ≤ mean F ψ
  --> ⊢ a ≤ B
  by_contra! ab
  --> ab : B < a  ⊢ False
  have a0 : 0 < a := by linarith
  have Fc : Continuous F := by fun_prop
  have Fl : LocallyIntegrable F := Fc.locallyIntegrable
  have E {ψ} (h : T1 ψ) : Qf (fun x => VV x+(e/a*F x-e)) ψ = Qf VV ψ+e/a*mean F ψ-e*Nn ψ := by
    rw [mean,Nn,Qf,Qf,← integral_const_mul,← integral_const_mul,← integral_add (h.e VV_li) ((h.li Fl).const_mul _),← integral_sub ((h.e VV_li).fun_add ((h.li Fl).const_mul _)) (h.n.const_mul _)]
    --> ⊢ ∫ (x : Cf), en (fun x => VV x + (e / a * F x - e)) ψ x = ∫ (a_1 : Cf), en VV ψ a_1 + e / a * (F a_1 * ψ a_1 ^ 2) - e * ψ a_1 ^ 2
    congr 1; ext x; simp only [en]; /-> x : Cf  ⊢ Kin ψ x + (VV x + (e / a * F x - e)) * ψ x ^ 2 = Kin ψ x + VV x * ψ x ^ 2 + e / a * (F x * ψ x ^ 2) - e * ψ x ^ 2 -/ ring
  have pen {ψ} (h : T1 ψ) (p : Pauli 8 ψ) : a*Nn ψ ≤ mean F ψ+a/e*Qf VV ψ := by
    have := ext1 (W := fun x => VV x+(e/a*F x-e)) (VV_li.add (Continuous.locallyIntegrable (by fun_prop))) (fun ψ S => by
      --> h : T1 ψ✝;  p : Pauli 8 ψ✝;  ψ : (Fin 15 → Space) → ℝ;  S : Mo.IsState ψ
      --> ⊢ 0 ≤ Qf (fun x => VV x + (e / a * F x - e)) ψ
      rw [E (st1 S),Nn,S.2.2.2]; have := st3 S; have := m0 ψ
      --> this✝ : 0 ≤ Qf VV ψ;  this : 0 ≤ mean F ψ  ⊢ 0 ≤ Qf VV ψ + e / a * mean F ψ - e * 1
      rcases le_total (Qf VV ψ) e with u|u
      --> u : Qf VV ψ ≤ e
      · have := H ψ S (by linarith [st2 S]); field_simp; /-> this : a ≤ mean F ψ  ⊢ 0 * a ≤ Qf VV ψ * a + e * mean F ψ - e * a -/ nlinarith
      --> u : e ≤ Qf VV ψ
      · field_simp; nlinarith) h p
    --> this : 0 ≤ Qf (fun x => VV x + (e / a * F x - e)) ψ
    rw [E h] at this; field_simp at this ⊢; /-> this : 0 * a ≤ Qf VV ψ * a + e * mean F ψ - e * a * Nn ψ  ⊢ e * a * Nn ψ ≤ e * mean F ψ + Qf VV ψ * a -/ linarith
  obtain ⟨C,D,fl⟩ := flow c s z ne
  --> C D : ℝ
  --> fl : ∀ᶠ (t : ℝ) in 𝓝[>] 0, ∃ φ, T1 φ ∧ Pauli 8 φ ∧ 0 < Nn φ ∧ Integrable (vir G φ) volume ∧ Qf VV φ + t * ∫ (x : Cf), vir G φ x ≤ C * t ^ 2 * Qf SS φ ∧ -∫ (x : Cf), vir G φ x ≤ D * Qf SS φ
  obtain ⟨M,hM⟩ := lin qc k qs
  --> M : ℝ
  --> hM : ∀ (ψ : Cf → ℝ), T1 ψ → Pauli 8 ψ → ∀ t > 0, Ng (fun x => ∑ i, (q (x i) * en VV ψ x + ψ x * (fderiv ℝ q (x i)) (gr ψ x i) / 2)) (Qf VV ψ / (2 * t) + t * M * Qf SS ψ)
  obtain ⟨K,K0,hK⟩ := coer
  --> K : ℝ;  K0 : K > 0;  hK : ∀ (ψ : Cf → ℝ), T1 ψ → Qf SS ψ ≤ 2 * Qf VV ψ + K * Nn ψ
  obtain ⟨w,w0,we⟩ : ∃ w > 0, a = B+w*K := ⟨(a-B)/K, div_pos (by linarith) K0, by field_simp; /-> ⊢ a = B + (a - B) -/ ring⟩
  obtain ⟨r,r0,r1⟩ := exists_pos_mul_lt w0 M
  --> r : ℝ;  r0 : 0 < r;  r1 : M * r < w
  obtain ⟨Λ,hΛ⟩ : ∃ Λ, Λ = 2*w+a/e+1/(2*r) := ⟨_,rfl⟩
  have Λ0 : 0 ≤ Λ := by rw [hΛ]; /-> ⊢ 0 ≤ 2 * w + a / e + 1 / (2 * r) -/ positivity
  have ct : Continuous fun t => M*r+C*t+Λ*(C*t^2+t*D) := by fun_prop
  obtain ⟨t,⟨φ,h,p,N,I,f1,f2⟩,t0,t1⟩ := (fl.and (eventually_mem_nhdsWithin.and (ct.continuousWithinAt.eventually_lt_const (u := w) (by simpa)))).exists
  --> t : ℝ;  φ : Cf → ℝ;  h : T1 φ;  p : Pauli 8 φ;  N : 0 < Nn φ;  I : Integrable (vir G φ) volume
  --> f1 : Qf VV φ + t * ∫ (x : Cf), vir G φ x ≤ C * t ^ 2 * Qf SS φ
  --> f2 : -∫ (x : Cf), vir G φ x ≤ D * Qf SS φ;  t0 : t ∈ Set.Ioi 0
  --> t1 : M * r + C * t + Λ * (C * t ^ 2 + t * D) < w
  have t0 : 0 < t := t0
  have X := ((((ng I).add (hM φ h p r r0)).add (Ng.sum (far3 h p Pc P0))).add (Ng.sum (hL φ h))).add (ngm h.n B)
  --> X : Ng (fun x => vir G φ x + ∑ i, (q (x i) * en VV φ x + φ x * (fderiv ℝ q (x i)) (gr φ x i) / 2) + ∑ i, P (x i) * (‖gr φ x i‖ ^ 2 / 2 + Vi i x * φ x ^ 2 - en VV φ x) + ∑ i, L (x i) (φ x) (gr φ x i) + B * φ x ^ 2) ((∫ (x : Cf), vir G φ x) + (Qf VV φ / (2 * r) + r * M * Qf SS φ) + ∑ i, 0 + ∑ i, 0 + B * ∫ (x : Cf), φ x ^ 2)
  have Y : mean F φ ≤ _ := (integral_mono_ae (h.li Fl) X.1 (by
    --> ⊢ (fun x => F x * φ x ^ 2) ≤ᵐ[volume] fun x => vir G φ x + ∑ i, (q (x i) * en VV φ x + φ x * (fderiv ℝ q (x i)) (gr φ x i) / 2) + ∑ i, P (x i) * (‖gr φ x i‖ ^ 2 / 2 + Vi i x * φ x ^ 2 - en VV φ x) + ∑ i, L (x i) (φ x) (gr φ x i) + B * φ x ^ 2
    filter_upwards [ae_ok] with x ⟨x1,x2⟩
    --> x : Cf;  x1 : ∀ (i j : Fin 15), i ≠ j → x i ≠ x j;  x2 : ∀ (i : Fin 15) (n : Fin 7), x i ≠ Rn n
    --> ⊢ F x * φ x ^ 2 ≤ …
    have u := sum_le_sum (s := univ) fun i _ => one (x i) (x2 i) (φ x) (gr φ x i)
    --> u : ∑ i, f (x i) * φ x ^ 2 ≤ ∑ i, (⟪(fderiv ℝ G (x i)) (gr φ x i), gr φ x i⟫ + P (x i) * ‖gr φ x i‖ ^ 2 / 2 + φ x * (fderiv ℝ q (x i)) (gr φ x i) / 2 + L (x i) (φ x) (gr φ x i) + (U (x i) - P (x i) * pot (x i) - ∑ n, Zn n * (⟪x i - Rn n, G (x i)⟫ / ‖x i - Rn n‖ ^ 3)) * φ x ^ 2)
    have v := mul_le_mul_of_nonneg_right (two x x1) (sq_nonneg (φ x))
    --> v : (∑ i, U (x i)) * φ x ^ 2 ≤ (B + ∑ i, ∑ j, (P (x i) * (1 / ‖x i - x j‖) + 1 / 2 * (⟪x i - x j, G (x i) - G (x j)⟫ / ‖x i - x j‖ ^ 3))) * φ x ^ 2
    simp only [vir,vi,Wv,F,Vi,qe,Fintype.sum_prod_type,Fintype.sum_sum_type,qq,zz,ot,Sum.elim_inl,Sum.elim_inr,z,sub_zero,neg_mul,sum_neg_distrib]
    simp only [mul_add,add_mul,mul_sub,sub_mul,sum_add_distrib,sum_sub_distrib,sum_neg_distrib,← mul_assoc,mul_div_assoc,← sum_mul,← mul_sum] at u v ⊢
    --> u : (∑ i, f (x i)) * φ x ^ 2 ≤ ∑ x_1, ⟪(fderiv ℝ G (x x_1)) (gr φ x x_1), gr φ x x_1⟫ + ∑ x_1, P (x x_1) * (‖gr φ x x_1‖ ^ 2 / 2) + φ x * ∑ i, (fderiv ℝ q (x i)) (gr φ x i) / 2 + ∑ x_1, L (x x_1) (φ x) (gr φ x x_1) + ((∑ i, U (x i)) * φ x ^ 2 - (∑ i, P (x i) * pot (x i)) * φ x ^ 2 - (∑ i, …) * φ x ^ 2)
    --> v : (∑ i, U (x i)) * φ x ^ 2 ≤ B * φ x ^ 2 + ((∑ x_1, P (x x_1) * ∑ i, 1 / ‖x x_1 - x i‖) * φ x ^ 2 + (1 / 2 * ∑ i, ∑ i_1, ⟪x i - x i_1, G (x i) - G (x i_1)⟫ / ‖x i - x i_1‖ ^ 3) * φ x ^ 2)
    --> ⊢ (long)
    linarith only [u,v])).trans X.2
  --> Y : mean F φ ≤ (∫ (x : Cf), vir G φ x) + (Qf VV φ / (2 * r) + r * M * Qf SS φ) + ∑ i, 0 + ∑ i, 0 + B * ∫ (x : Cf), φ x ^ 2
  simp only [sum_const_zero] at Y; rw [← Nn] at Y
  --> Y : mean F φ ≤ (∫ (x : Cf), vir G φ x) + (Qf VV φ / (2 * r) + r * M * Qf SS φ) + 0 + 0 + B * Nn φ
  have V := var h p
  --> V : 0 ≤ Qf VV φ
  have g1 : ∫ x, vir G φ x ≤ C*t*Qf SS φ := by nlinarith only [f1,V,t0]
  have g2 : Qf VV φ ≤ (C*t^2+t*D)*Qf SS φ := by nlinarith only [f1,f2,t0]
  have g3 := mul_lt_mul_of_pos_right t1 (N.trans_le (NH h))
  --> g3 : (M * r + C * t + Λ * (C * t ^ 2 + t * D)) * Qf SS φ < w * Qf SS φ
  have : (0:ℝ) < 0 := by
    linear_combination g3+Λ*g2+g1+Y+pen h p+w*hK φ h-Nn φ*we-Qf VV φ*hΛ
  exact lt_irrefl _ this
end
section
open Numerics
def Deg (n : ℕ) (f : ℝ → ℝ) := ∃ p : Polynomial ℝ, p.natDegree ≤ n ∧ ∀ x, f x = p.eval x
namespace Deg
variable {n m : ℕ} {f g : ℝ → ℝ}
lemma mono (h : Deg n f) (k : n ≤ m) : Deg m f := let ⟨p,a,b⟩ := h; ⟨p,a.trans k,b⟩
lemma c (a : ℝ) : Deg 0 fun _ => a := ⟨.C a, by simp, by simp⟩
lemma i : Deg 1 fun x => x := ⟨.X, by simp, by simp⟩
lemma add : Deg n f → Deg m g → Deg (max n m) fun x => f x+g x := fun ⟨p,a,b⟩ ⟨q,u,v⟩ => ⟨p+q, Polynomial.natDegree_add_le_of_le a u, by simp [b,v]⟩
lemma sub : Deg n f → Deg m g → Deg (max n m) fun x => f x-g x := fun ⟨p,a,b⟩ ⟨q,u,v⟩ => ⟨p-q, Polynomial.natDegree_sub_le_of_le a u, by simp [b,v]⟩
lemma mul : Deg n f → Deg m g → Deg (n+m) fun x => f x*g x := fun ⟨p,a,b⟩ ⟨q,u,v⟩ => ⟨p*q, Polynomial.natDegree_mul_le_of_le a u, by simp [b,v]⟩
lemma pow (k : ℕ) : Deg n f → Deg (k*n) fun x => f x^k := fun ⟨p,a,b⟩ => ⟨p^k, Polynomial.natDegree_pow_le_of_le k a, by simp [b]⟩
lemma div (a : ℝ) (h : Deg n f) : Deg n fun x => f x/a := h.mul (c a⁻¹)
lemma cm (a : ℝ) (h : Deg n f) : Deg n fun x => a*f x := ((c a).mul h).mono (by simp)
lemma neg (h : Deg n f) : Deg n fun x => -f x := by simpa using h.cm (-1)
lemma sum {L} {F : ℕ → ℝ → ℝ} (h : ∀ l < L, Deg n (F l)) : Deg n fun x => ∑ l ∈ range L, F l x := by
  induction L with
  | zero => simpa using (c 0).mono n.zero_le
  | succ L ih => simpa [sum_range_succ] using (ih fun l k => h l (by omega)).add (h L (by omega))
lemma dpp (a d k) (h : Deg n f) : Deg (d*(2*n)) fun x => pp a d k (f x) :=
  sum fun l hl => (((h.pow 2).neg.pow l).cm _).mono (by gcongr; /-> ⊢ l ≤ d -/ omega)
lemma dkf (l a b) (h : Deg n f) (k : Deg m g) : Deg (3*(2*n)+3*(2*m)) fun x => kf l a b (f x) (g x) := sum fun _ _ => (h.dpp ..).mul (k.dpp ..)
end Deg
def an (a d L k : ℕ) (t w : ℝ) := ∑ l ∈ range L, pp (a+l) d k t*w^l
def ad (a d L k : ℕ) (t w : ℝ) := ∑ l ∈ range L, pp (a+l) d k t*(l*w^(l-1))
lemma Deg.dan {n m f g} (a d L k) (h : Deg n f) (j : Deg m g) : Deg (d*(2*n)+(L-1)*m) fun x => an a d L k (f x) (g x) :=
  .sum fun l hl => (h.dpp ..).mul ((j.pow l).mono (Nat.mul_le_mul_right _ (by omega)))
lemma Deg.dad {n m f g} (a d L k) (h : Deg n f) (j : Deg m g) : Deg (d*(2*n)+(L-2)*m) fun x => ad a d L k (f x) (g x) :=
  .sum fun l hl => (h.dpp ..).mul (((j.pow _).cm _).mono (Nat.mul_le_mul_right _ (by omega)))
macro "deg" : tactic => `(tactic| (apply Deg.mono; (focus (repeat (with_reducible first | exact Deg.c _ | exact Deg.i | apply Deg.add | apply Deg.sub | apply Deg.mul | apply Deg.pow | apply Deg.div | apply Deg.neg | apply Deg.dpp | apply Deg.dkf | apply Deg.dan | apply Deg.dad))); decide))
lemma cover (f : ℕ → ℝ) {n t} (n0 : 0 < n) (a : f 0 ≤ t) (b : t ≤ f n) : ∃ k < n, f k ≤ t ∧ t ≤ f (k+1) := by
  induction n, n0 using Nat.le_induction with
  | base => exact ⟨0,by simp,a,b⟩
  | succ n _ ih =>
    rcases le_total t (f n) with h|h
    · obtain ⟨k,u,v⟩ := ih h; exact ⟨k,by omega,v⟩
    · exact ⟨n,by omega,h,b⟩
abbrev I01 (x : ℝ) := 0 ≤ x ∧ x ≤ 1
lemma liex {a b t} (h : a ≤ t ∧ t ≤ b) : ∃ x, I01 x ∧ li a b x = t :=
  intermediate_value_Icc zero_le_one (f := li a b) (by unfold li; fun_prop) (by simpa [li] using h)
lemma subd {n : ℕ} (n0 : 0 < n) {x} (h : I01 x) : ∃ s < n, ∃ y, I01 y ∧ ((s:ℕ)+y)/(n:ℝ) = x := by
  have : (0:ℝ) < n := by positivity
  obtain ⟨s,a,b,c⟩ := cover (fun k => k) (t := x*n) n0 (by push_cast; nlinarith [h.1]) (by nlinarith [h.2])
  --> s : ℕ;  a : s < n;  b : ↑s ≤ x * ↑n;  c : x * ↑n ≤ ↑(s + 1)
  push_cast at c
  --> c : x * ↑n ≤ ↑s + 1
  exact ⟨s,a,x*n-s,⟨by linarith,by linarith⟩,by field_simp; /-> ⊢ ↑s + (x * ↑n - ↑s) = x * ↑n -/ ring⟩
lemma if1 {p : Prop} {d : Decidable p} (h : (@ite _ p d 1 0) = 1) : p := by simpa using h
def Sp (f n : ℕ) (u : ℝ) := ∑ j ∈ range KK, co f j*max (tk (j+1)^2-u) 0^n
def An (a d L : ℕ) (u w : ℝ) := ∑ l ∈ range L, Sp (a+l) d u*w^l
def Ad (a d L : ℕ) (u w : ℝ) := ∑ l ∈ range L, Sp (a+l) d u*(l*w^(l-1))
def Kf (l : ℕ) (u v : ℝ) := ∑ r ∈ range 10, Sp (18+10*l+r) 3 u*Sp (18+10*l+r) 3 v
def Kw (u v w : ℝ) := Kf 0 u v+w*Kf 1 u v+(3*w^2-u*v)/2*Kf 2 u v
lemma ep0 : 0 < ep := by norm_num [ep]
def FF (k s j z : ℕ) (t c : ℝ) : ℝ := ent z t c (EE t (t*c)) (pp 0 5 k t) (-5*pp 0 4 k t) (20*pp 0 3 k t) (pp 1 4 k t) (-4*pp 1 3 k t) (an 2 5 8 k t (t*c)) (an 10 5 7 k t (t*c))
  (t*dv (t*c) (EE t (t*c)) t (an 2 5 8 k t (t*c)) (an 10 5 7 k t (t*c)) (-5*an 2 4 8 k t (t*c)) (ad 2 5 8 k t (t*c)) (-5*an 10 4 7 k t (t*c)) (ad 10 5 7 k t (t*c))+EE t (t*c)*(t*(mu-EE t (t*c)*rest k t/2)+bo k*bon t))
  (br t (t*c) (pp 0 5 k t) (pp 1 4 k t) (pp 18 3 k t) (WW k s 0 j) (WW k s 1 j) (w1 (tt k s 0) (tt k s 1) (YR 0*cs j) (YR 0))) (e0 k s j)
lemma FFd (k s j z a b y) : Deg 23 (fun x => FF k s j z (tt k s x) y) ∧ Deg 8 fun x => FF k s j z y (li a b x) := by
  unfold FF ent
  split_ifs <;> simp only [tt,li,EE,dv,kk,rest,bon,br,iq,eta,B1,B2,At] <;> constructor <;> deg
lemma rot0 (a A B : ℝ) : (Real.cos a*A+Real.sin a*B)^2 ≤ A^2+B^2 := by
  linear_combination sq_nonneg (Real.cos a*B-Real.sin a*A)+(A^2+B^2)*Real.sin_sq_add_cos_sq a
lemma rot (a b : ℝ) {A B R : ℝ} (r : 0 ≤ R) (h : A^2+B^2 ≤ R^2) : |(Real.cos a*A+Real.sin a*B)-(Real.cos b*A+Real.sin b*B)| ≤ R*|a-b| :=
  convex_univ.norm_image_sub_le_of_norm_hasDerivWithin_le (f := fun a => Real.cos a*A+Real.sin a*B) (fun x _ => (((Real.hasDerivAt_cos x).mul_const A).add ((Real.hasDerivAt_sin x).mul_const B)).hasDerivWithinAt) (fun x _ => abs_le_of_sq_le_sq (by linarith [rot0 x B (-A)]) r) trivial trivial
def kap (θ φ : ℝ) (n : ℕ) := Real.sin θ*(Real.cos φ*Y1 n+Real.sin φ*Y2 n)+Real.cos θ*Y3 n
lemma kapb {θ φ : ℝ} {j h n : ℕ} (e : Y1 n^2+Y2 n^2+Y3 n^2 = YR n^2) (a : |θ-(j+0.5)*Real.pi/128| ≤ Real.pi/256) (b : |φ-(h+0.5)*Real.pi/128| ≤ Real.pi/256) :
    ka j h n 0 ≤ kap θ φ n ∧ kap θ φ n ≤ ka j h n 1 ∧ kap θ φ n ≤ YR n := by
  simp only [ka,kap]
  generalize (j+0.5)*Real.pi/128 = x, (h+0.5)*Real.pi/128 = y at *
  --> x y : ℝ;  a : |θ - x| ≤ Real.pi / 256;  b : |φ - y| ≤ Real.pi / 256  ⊢ (long)
  have r : 0 ≤ YR n := Real.sqrt_nonneg _
  have k : Y3 n^2+(Real.cos φ*Y1 n+Real.sin φ*Y2 n)^2 ≤ YR n^2 := by linarith [rot0 φ (Y1 n) (Y2 n)]
  have u := rot θ x r k
  --> u : |Real.cos θ * Y3 n + Real.sin θ * (Real.cos φ * Y1 n + Real.sin φ * Y2 n) - (Real.cos x * Y3 n + Real.sin x * (Real.cos φ * Y1 n + Real.sin φ * Y2 n))| ≤ YR n * |θ - x|
  --> ⊢ (long)
  have v := rot φ y (A := Y1 n) (B := Y2 n) (Real.sqrt_nonneg _) (Real.sq_sqrt (by positivity)).ge
  --> v : |Real.cos φ * Y1 n + Real.sin φ * Y2 n - (Real.cos y * Y1 n + Real.sin y * Y2 n)| ≤ √(Y1 n ^ 2 + Y2 n ^ 2) * |φ - y|
  --> ⊢ (long)
  grw [a] at u; grw [b] at v
  --> u : … ≤ YR n * (Real.pi / 256);  v : … ≤ √(Y1 n ^ 2 + Y2 n ^ 2) * (Real.pi / 256)  ⊢ (long)
  have v := mul_le_mul_of_nonneg_left v (abs_nonneg (Real.sin x))
  --> v : |Real.sin x| * … ≤ |Real.sin x| * (√(Y1 n ^ 2 + Y2 n ^ 2) * (Real.pi / 256))  ⊢ (long)
  rw [← abs_mul,abs_le] at v; rw [abs_le] at u; push_cast
  --> u : -(YR n * (Real.pi / 256)) ≤ … ∧ Real.cos θ * Y3 n + Real.sin θ * (Real.cos φ * Y1 n + Real.sin φ * Y2 n) - (Real.cos x * Y3 n + Real.sin x * (Real.cos φ * Y1 n + Real.sin φ * Y2 n)) ≤ YR n * (Real.pi / 256)
  --> v : -(|Real.sin x| * …) ≤ Real.sin x * (Real.cos φ * Y1 n + Real.sin φ * Y2 n - (Real.cos y * Y1 n + Real.sin y * Y2 n)) ∧ Real.sin x * (Real.cos φ * Y1 n + Real.sin φ * Y2 n - (Real.cos y * Y1 n + Real.sin y * Y2 n)) ≤ |Real.sin x| * (√(Y1 n ^ 2 + Y2 n ^ 2) * (Real.pi / 256))
  --> ⊢ (long)
  exact ⟨by linarith [u.1,v.1],by linarith [u.2,v.2],by linarith [le_of_abs_le (abs_le_of_sq_le_sq ((rot0 θ _ _).trans k) r)]⟩
lemma w1b {a b t κ k r d : ℝ} (t0 : 0 ≤ t) (h1 : a ≤ t) (h2 : t ≤ b) (h3 : b < r) (k1 : κ ≤ k) (k2 : κ ≤ r) (d0 : 0 < d) (e : d^2 = t^2+r^2-2*t*κ) : 1/d ≤ w1 a b k r := by
  refine one_div_le_one_div_of_le (Real.sqrt_pos.2 (lt_max_of_lt_left (pow_pos (by linarith) 2))) ((Real.sqrt_le_left d0.le).2 (max_le (by nlinarith) ?_))
  --> ⊢ r * r + a * (a - 2 * k) + 2 * min 0 (a - k) * (b - a) ≤ d ^ 2
  have : min 0 (a-k)*(b-a) ≤ (a-k)*(t-a) := by nlinarith [min_le_left 0 (a-k), min_le_right 0 (a-k)]
  nlinarith [sq_nonneg (t-a)]
lemma w2b {a b t κ l r d v : ℝ} (t0 : 0 ≤ t) (h1 : a ≤ t) (h2 : t ≤ b) (k1 : l ≤ κ) (d0 : 0 < d) (e : d^2 = t^2+r^2-2*t*κ) (h : 1/d ≤ v) : t*(t-κ)*(1/d)^3 ≤ w2 a b l r v := by
  have m (l) : t*(t-l) ≤ max (a*(a-l)) (b*(b-l)) := by
    rcases le_total (2*t) l with h|h
    --> h : 2 * t ≤ l
    · exact le_max_of_le_left (by nlinarith)
    --> h : l ≤ 2 * t
    · exact le_max_of_le_right (by nlinarith)
  grw [← k1,m]; simp only [w2]; split_ifs with z
  --> z : 0 ≤ max (a * (a - l)) (b * (b - l))
  --> ⊢ max (a * (a - l)) (b * (b - l)) * (1 / d) ^ 3 ≤ max (a * (a - l)) (b * (b - l)) * v ^ 3
  · gcongr
  --> z : ¬0 ≤ max (a * (a - l)) (b * (b - l))
  --> ⊢ max (a * (a - l)) (b * (b - l)) * (1 / d) ^ 3 ≤ max (a * (a - l)) (b * (b - l)) * (1 / √(r * r + max (a * (a - 2 * l)) (b * (b - 2 * l)))) ^ 3
  refine mul_le_mul_of_nonpos_left ?_ (not_le.1 z).le
  --> ⊢ (1 / √(r * r + max (a * (a - 2 * l)) (b * (b - 2 * l)))) ^ 3 ≤ (1 / d) ^ 3
  gcongr; /-> ⊢ d ≤ √(r * r + max (a * (a - 2 * l)) (b * (b - 2 * l))) -/ exact Real.le_sqrt_of_sq_le (by nlinarith only [e,m (2*l),k1,t0])
lemma iqb {d v : ℝ} (d0 : 0 < d) (h : 1/d ≤ v) : 1/d^3 ≤ v^3*iq (d^2*v^2-1) := by
  rw [div_le_iff₀ (by positivity)] at h ⊢
  --> h : 1 ≤ v * d  ⊢ 1 ≤ v ^ 3 * iq (d ^ 2 * v ^ 2 - 1) * d ^ 3
  obtain ⟨s,s0,e⟩ := exists_nonneg_add_of_le h
  --> s : ℝ;  s0 : 0 ≤ s;  e : 1 + s = v * d
  have : 1 ≤ (v*d)^3*iq ((v*d)^2-1) := by
    rw [← e,iq,← sub_nonneg]; ring_nf; /-> ⊢ 0 ≤ s ^ 3 * (35 / 2) + s ^ 4 * (315 / 8) + s ^ 5 * (273 / 8) + s ^ 6 * (105 / 8) + s ^ 7 * (15 / 8) -/ positivity
  unfold iq at *; /-> this : 1 ≤ (v * d) ^ 3 * (1 - 1.5 * ((v * d) ^ 2 - 1) + 1.875 * ((v * d) ^ 2 - 1) ^ 2)  ⊢ 1 ≤ v ^ 3 * (1 - 1.5 * (d ^ 2 * v ^ 2 - 1) + 1.875 * (d ^ 2 * v ^ 2 - 1) ^ 2) * d ^ 3 -/ linarith
lemma etab {η e u r : ℝ} (h : 0 < η) (e0 : 0 < e) (a : 0 ≤ u+eta 0 (η^2) e*r) (b : 0 ≤ u+eta 1 (η^2) e*r) : 0 ≤ u+η*r := by
  have x : η ≤ eta 0 (η^2) e := by unfold eta; field_simp; /-> ⊢ η * e ^ 3 * 2 ≤ e ^ 2 * (η ^ 2 + e ^ 2) - 0 * (η ^ 2 - e ^ 2) ^ 2 -/ nlinarith only [sq_nonneg (e*(η-e))]
  have y : eta 1 (η^2) e ≤ η := by
    have : 0 ≤ (η-e)^2*(η^2+2*η*e) := by positivity
    unfold eta; field_simp; /-> ⊢ e ^ 2 * (η ^ 2 + e ^ 2) - (η ^ 2 - e ^ 2) ^ 2 ≤ η * e ^ 3 * 2 -/ linarith
  rcases le_total 0 r with h|h <;> nlinarith
lemma qfin {t c U b1 b2 Ar A f α γ n : ℝ} (t0 : 0 < t) (c1 : c^2 ≤ 1) (n0 : α^2 ≤ n) (cs : (γ-c*α)^2 ≤ (1-c^2)*(n-α^2))
    (H : ∀ f α χ : ℝ, 0 ≤ f^2*(t*U)+(t+0.000000000001)*(2*f*α*(b1+b2*c)+α^2*(A+Ar)+(1.000001-c^2)*(2*f*χ*b2+χ^2*A))) :
    0 ≤ f^2*U+2*f*(b1*α+b2*γ)+A*n+Ar*α^2 := by
  have s0 : 0 < 1.000001-c^2 := by linarith
  have cs : (γ-c*α)^2 ≤ (1.000001-c^2)*(n-α^2) := by linarith
  generalize 1.000001-c^2 = S at *
  --> S : ℝ;  H : ∀ (f α χ : ℝ), 0 ≤ f ^ 2 * (t * U) + (t + 1e-12) * (… + S * (2 * f * χ * b2 + χ ^ 2 * A))
  --> s0 : 0 < S;  cs : (γ - c * α) ^ 2 ≤ S * (n - α ^ 2)
  obtain ⟨χ,rfl⟩ : ∃ χ, γ = c*α+S*χ := ⟨(γ-c*α)/S, by field_simp; /-> ⊢ γ = c * α + (γ - c * α) -/ ring⟩
  --> ⊢ 0 ≤ f ^ 2 * U + 2 * f * (b1 * α + b2 * (c * α + S * χ)) + A * n + Ar * α ^ 2
  have U0 : 0 ≤ U := nonneg_of_mul_nonneg_right (by simpa using H 1 0 0) t0
  have A0 : 0 ≤ A := nonneg_of_mul_nonneg_right (a := (t+0.000000000001)*S) (by linarith [H 0 0 1]) (by positivity)
  have : α^2+S*χ^2 ≤ n := le_of_mul_le_mul_left (by linarith) s0
  grw [← this]
  --> ⊢ 0 ≤ f ^ 2 * U + 2 * f * (b1 * α + b2 * (c * α + S * χ)) + A * (α ^ 2 + S * χ ^ 2) + Ar * α ^ 2
  exact nonneg_of_mul_nonneg_right (a := t+0.000000000001) (by linarith [H f α χ, mul_nonneg (sq_nonneg f) U0]) (by positivity)
def nt (u d R : ℝ) := Sp 1 4 u/d+Sp 0 5 u*(u-R)/(2*d^3)
lemma lb2 : lb^2 = 4.235115 := Real.sq_sqrt (by norm_num)
lemma la2 : la^2 = 2.650034 := Real.sq_sqrt (by norm_num)
lemma lb0 : 0 < lb := Real.sqrt_pos.2 (by norm_num)
lemma la0 : 0 < la := Real.sqrt_pos.2 (by norm_num)
variable (F : Facts)
include F
lemma bern {n f x} (d : Deg n f) (n1 : n < 24) (X : I01 x) (h : ∀ k < n+1, 0 ≤ ∑ i ∈ range (n+1), BB n k i*f i) : 0 ≤ f x := by
  obtain ⟨p,a,b⟩ := d
  --> p : Polynomial ℝ;  a : p.natDegree ≤ n;  b : ∀ (x : ℝ), f x = Polynomial.eval x p
  have m (e) (he : e < n+1) : ∑ k ∈ range (n+1), (if e ≤ k then ((n-e).choose (k-e):ℝ) else 0)*(x^k*(1-x)^(n-k)) = x^e := by
    obtain ⟨m,rfl⟩ := Nat.exists_eq_add_of_le (Nat.le_of_lt_succ he)
    --> m : ℕ;  n1 : e + m < 24;  h : ∀ k < e + m + 1, 0 ≤ ∑ i ∈ range (e + m + 1), BB (e + m) k i * f ↑i
    --> a : p.natDegree ≤ e + m;  he : e < e + m + 1
    --> ⊢ ∑ k ∈ range (e + m + 1), (if e ≤ k then ↑((e + m - e).choose (k - e)) else 0) * (x ^ k * (1 - x) ^ (e + m - k)) = x ^ e
    rw [add_assoc,sum_range_add,sum_eq_zero fun k hk => by simp [(mem_range.1 hk).not_ge], zero_add]
    --> ⊢ ∑ x_1 ∈ range (m + 1), (if e ≤ e + x_1 then ↑((e + m - e).choose (e + x_1 - e)) else 0) * (x ^ (e + x_1) * (1 - x) ^ (e + m - (e + x_1))) = x ^ e
    trans x^e*(x+(1-x))^m
    --> ⊢ … = x ^ e * (x + (1 - x)) ^ m
    · rw [add_pow,mul_sum]; /-> ⊢ … = ∑ i ∈ range (m + 1), x ^ e * (x ^ i * (1 - x) ^ (m - i) * ↑(m.choose i)) -/ exact sum_congr rfl fun k _ => by simp [Nat.add_sub_add_left]; /-> k : ℕ;  x✝ : k ∈ range (m + 1)  ⊢ ↑(m.choose k) * (x ^ (e + k) * (1 - x) ^ (m - k)) = x ^ e * (x ^ k * (1 - x) ^ (m - k) * ↑(m.choose k)) -/ ring
    --> ⊢ x ^ e * (x + (1 - x)) ^ m = x ^ e
    · simp
  have : n.factorial*f x = ∑ k ∈ range (n+1), (∑ i ∈ range (n+1), BB n k i*f i)*(x^k*(1-x)^(n-k)) := by
    simp only [b,Polynomial.eval_eq_sum_range' (Nat.lt_add_one_of_le a)]
    --> ⊢ ↑n.factorial * ∑ i ∈ range (n + 1), p.coeff i * x ^ i = ∑ x_1 ∈ range (n + 1), (∑ x ∈ range (n + 1), BB n x_1 x * ∑ i ∈ range (n + 1), p.coeff i * ↑x ^ i) * (x ^ x_1 * (1 - x) ^ (n - x_1))
    trans ∑ k ∈ range (n+1), ∑ e ∈ range (n+1), p.coeff e*(∑ i ∈ range (n+1), BB n k i*(i:ℝ)^e)*(x^k*(1-x)^(n-k))
    --> ⊢ … = ∑ k ∈ range (n + 1), ∑ e ∈ range (n + 1), (p.coeff e * ∑ i ∈ range (n + 1), BB n k i * ↑i ^ e) * (x ^ k * (1 - x) ^ (n - k))
    · rw [sum_comm,mul_sum]; refine sum_congr rfl fun e he => ?_
      --> e : ℕ;  he : e ∈ range (n + 1)
      --> ⊢ ↑n.factorial * (p.coeff e * x ^ e) = ∑ x_1 ∈ range (n + 1), (p.coeff e * ∑ i ∈ range (n + 1), BB n x_1 i * ↑i ^ e) * (x ^ x_1 * (1 - x) ^ (n - x_1))
      rw [← m e (mem_range.1 he),mul_sum,mul_sum]; refine sum_congr rfl fun k hk => ?_
      --> k : ℕ;  hk : k ∈ range (n + 1)
      --> ⊢ ↑n.factorial * (p.coeff e * ((if e ≤ k then ↑((n - e).choose (k - e)) else 0) * (x ^ k * (1 - x) ^ (n - k)))) = (p.coeff e * ∑ i ∈ range (n + 1), BB n k i * ↑i ^ e) * (x ^ k * (1 - x) ^ (n - k))
      rw [F.2.2.1 n n1 k (mem_range.1 hk) e (mem_range.1 he)]; /-> ⊢ … = p.coeff e * (↑n.factorial * if e ≤ k then ↑((n - e).choose (k - e)) else 0) * (x ^ k * (1 - x) ^ (n - k)) -/ ring
    --> ⊢ ∑ k ∈ range (n + 1), ∑ e ∈ range (n + 1), (p.coeff e * ∑ i ∈ range (n + 1), BB n k i * ↑i ^ e) * (x ^ k * (1 - x) ^ (n - k)) = …
    · refine sum_congr rfl fun k _ => ?_
      --> k : ℕ;  x✝ : k ∈ range (n + 1)
      --> ⊢ … = (∑ x ∈ range (n + 1), BB n k x * …) * (x ^ k * (1 - x) ^ (n - k))
      rw [← sum_mul]; congr 1; simp only [mul_sum]; rw [sum_comm]; /-> ⊢ ∑ y ∈ range (n + 1), ∑ x ∈ range (n + 1), p.coeff x * (BB n k y * ↑y ^ x) = ∑ x ∈ range (n + 1), ∑ i ∈ range (n + 1), BB n k x * (p.coeff i * ↑x ^ i) -/ simp only [mul_left_comm]
  refine nonneg_of_mul_nonneg_right (a := (n.factorial:ℝ)) ?_ (by positivity)
  --> ⊢ 0 ≤ ↑n.factorial * f x
  rw [this]; /-> ⊢ 0 ≤ ∑ k ∈ range (n + 1), (∑ i ∈ range (n + 1), BB n k i * f ↑i) * (x ^ k * (1 - x) ^ (n - k)) -/ exact sum_nonneg fun k hk => mul_nonneg (h k (mem_range.1 hk)) (mul_nonneg (pow_nonneg X.1 _) (pow_nonneg (sub_nonneg.2 X.2) _))
lemma bern2 {n m x y} (f : ℝ → ℝ → ℝ) (d : ∀ y, Deg n fun x => f x y) (e : ∀ x, Deg m fun y => f x y) (n1 : n < 24) (m1 : m < 24) (X : I01 x) (Y : I01 y)
    (h : ∀ p < n+1, ∀ q < m+1, 0 ≤ ∑ i ∈ range (n+1), BB n p i*∑ j ∈ range (m+1), BB m q j*f i j) : 0 ≤ f x y :=
  bern F (e x) m1 Y fun q hq => bern F (f := fun x => ∑ j ∈ range (m+1), BB m q j*f x j) (.sum fun _ _ => (d _).cm _) n1 X fun p hp => h p hp q hq
lemma T1' : 1 < TT := F.1.2.2.1
lemma T4 : TT < 4 := F.1.2.2.2.1
lemma tkm {i j} (h : i ≤ j) (k : j ≤ KK) : tk i ≤ tk j := by
  induction j, h using Nat.le_induction with
  --> k : i ≤ KK  ⊢ tk i ≤ tk i
  | base => rfl
  --> ih : j ≤ KK → tk i ≤ tk j;  k : j + 1 ≤ KK  ⊢ tk i ≤ tk (j + 1)
  | succ j _ ih => exact (ih (by omega)).trans (F.1.2.1 j k).1.le
lemma tk0 {j} (k : j ≤ KK) : 0 ≤ tk j := F.1.1.ge.trans (tkm F j.zero_le k)
lemma cov1 {t} (a : 0 ≤ t) (b : t ≤ TT) : ∃ k < KK, tk k ≤ t ∧ t ≤ tk (k+1) :=
  cover tk (Nat.pos_of_ne_zero fun h => by have := T1' F; rw [TT,h,F.1.1] at this; linarith) (F.1.1.le.trans a) b
lemma cov2 {t k} (hk : k < KK) (h : tk k ≤ t ∧ t ≤ tk (k+1)) : ∃ s < ns k, ∃ x, I01 x ∧ tt k s x = t := by
  obtain ⟨x,X,rfl⟩ := liex h
  --> x : ℝ;  X : I01 x;  h : tk k ≤ li (tk k) (tk (k + 1)) x ∧ li (tk k) (tk (k + 1)) x ≤ tk (k + 1)
  --> ⊢ ∃ s < ns k, ∃ x_1, I01 x_1 ∧ tt k s x_1 = li (tk k) (tk (k + 1)) x
  obtain ⟨s,a,y,Y,rfl⟩ := subd (F.1.2.1 k hk).2.1 X
  --> s : ℕ;  a : s < ns k;  y : ℝ;  Y : I01 y;  X : I01 ((↑s + y) / ↑(ns k))
  --> h : tk k ≤ li (tk k) (tk (k + 1)) ((↑s + y) / ↑(ns k)) ∧ li (tk k) (tk (k + 1)) ((↑s + y) / ↑(ns k)) ≤ tk (k + 1)
  --> ⊢ ∃ s_1 < ns k, ∃ x, I01 x ∧ tt k s_1 x = li (tk k) (tk (k + 1)) ((↑s + y) / ↑(ns k))
  exact ⟨s,a,y,Y,by rw [tt,mul_one_div]⟩
lemma Sp0 {u} (h : TT^2 ≤ u) (f n) (n0 : n ≠ 0) : Sp f n u = 0 := sum_eq_zero fun j hj => by
  --> ⊢ co f j * max (tk (j + 1) ^ 2 - u) 0 ^ n = 0
  have hj := mem_range.1 hj
  --> hj : j < KK
  rw [max_eq_right (sub_nonpos.2 ((pow_le_pow_left₀ (tk0 F hj) (tkm F hj le_rfl) 2).trans h))]; /-> ⊢ co f j * 0 ^ n = 0 -/ simp [n0]
lemma ppS {t k} (hk : k < KK) (h : tk k ≤ t ∧ t ≤ tk (k+1)) (f n) : pp f (n+1) k t = Sp f (n+1) (t^2) := by
  simp only [pp,PC,Sp,sum_mul]; rw [sum_comm]; refine sum_congr rfl fun j hj => ?_
  --> j : ℕ;  hj : j ∈ range KK
  --> ⊢ ∑ x ∈ range (n + 1 + 1), (if k ≤ j then co f j * (tk (j + 1) ^ 2) ^ (n + 1 - x) * ↑((n + 1).choose x) else 0) * (-t ^ 2) ^ x = co f j * max (tk (j + 1) ^ 2 - t ^ 2) 0 ^ (n + 1)
  have hj := mem_range.1 hj
  --> hj : j < KK
  split_ifs with e
  --> e : k ≤ j  ⊢ ∑ x ∈ range (n + 1 + 1), … * (-t ^ 2) ^ x = …
  · rw [max_eq_left (sub_nonneg.2 (pow_le_pow_left₀ ((tk0 F hk.le).trans h.1) (h.2.trans (tkm F (by omega) hj)) 2)), sub_eq_neg_add, add_pow, mul_sum]
    --> ⊢ … = ∑ i ∈ range (n + 1 + 1), co f j * ((-t ^ 2) ^ i * (tk j.succ ^ 2) ^ (n + 1 - i) * ↑((n + 1).choose i))
    exact sum_congr rfl fun _ _ => by ac_rfl
  --> e : ¬k ≤ j
  --> ⊢ ∑ x ∈ range (n + 1 + 1), 0 * (-t ^ 2) ^ x = co f j * max (tk (j + 1) ^ 2 - t ^ 2) 0 ^ (n + 1)
  · rw [max_eq_right (sub_nonpos.2 (pow_le_pow_left₀ (tk0 F hj) ((tkm F (by omega) hk.le).trans h.1) 2))]; /-> ⊢ ∑ x ∈ range (n + 1 + 1), 0 * (-t ^ 2) ^ x = co f j * 0 ^ (n + 1) -/ simp
lemma signs {t} (a : 0 ≤ t) (b : t ≤ TT) : 0 ≤ Sp 0 5 (t^2) ∧ 0 ≤ (1-be*t)*(Sp 1 4 (t^2)+ep)-(1+be*t)*Sp 0 5 (t^2)/2 := by
  obtain ⟨k,hk,h⟩ := cov1 F a b
  --> k : ℕ;  hk : k < KK;  h : tk k ≤ t ∧ t ≤ tk (k + 1)
  simp only [← ppS F hk h]
  --> ⊢ 0 ≤ pp 0 (4 + 1) k t ∧ 0 ≤ (1 - be * t) * (pp 1 (3 + 1) k t + ep) - (1 + be * t) * pp 0 (4 + 1) k t / 2
  obtain ⟨s,hs,x,X,rfl⟩ := cov2 F hk h
  --> s : ℕ;  hs : s < ns k;  x : ℝ;  X : I01 x;  a : 0 ≤ tt k s x;  b : tt k s x ≤ TT
  --> h : tk k ≤ tt k s x ∧ tt k s x ≤ tk (k + 1)
  --> ⊢ 0 ≤ pp 0 (4 + 1) k (tt k s x) ∧ 0 ≤ (1 - be * tt k s x) * (pp 1 (3 + 1) k (tt k s x) + ep) - (1 + be * tt k s x) * pp 0 (4 + 1) k (tt k s x) / 2
  have := F.2.2.2.1 k hk s hs
  --> this : ∀ a < 12, 0 ≤ ∑ i ∈ range 12, BB 11 a i * pp 0 5 k (tt k s ↑i) ∧ 0 ≤ ∑ i ∈ range 12, BB 11 a i * sh k (tt k s ↑i)
  exact ⟨bern F (n := 11) (f := fun x => pp 0 5 k (tt k s x)) (by simp only [tt,li]; deg) (by decide) X fun a h => (this a h).1,
    bern F (n := 11) (f := fun x => sh k (tt k s x)) (by simp only [sh,tt,li]; deg) (by decide) X fun a h => (this a h).2⟩
lemma pairD {a b d : ℝ} (a0 : 0 ≤ a) (ab : a ≤ b) (b1 : b ≤ TT) (hd : b-a ≤ d ∧ d ≤ b+a) :
    d^3*Kw (a^2) (b^2) ((a^2+b^2-d^2)/2) ≤ (Sp 1 4 (a^2)+Sp 1 4 (b^2)+2*ep)*d^2+(Sp 0 5 (a^2)-Sp 0 5 (b^2))*(a^2-b^2)/2 := by
  obtain ⟨j,hj,B⟩ := cov1 F (a0.trans ab) b1
  --> j : ℕ;  hj : j < KK;  B : tk j ≤ b ∧ b ≤ tk (j + 1)
  obtain ⟨i,ij,A⟩ := cover tk (n := j+1) (by omega) (F.1.1.le.trans a0) (ab.trans B.2)
  --> i : ℕ;  ij : i < j + 1;  A : tk i ≤ a ∧ a ≤ tk (i + 1)
  obtain ⟨n0,H⟩ := if1 (F.2.2.2.2.2.2.1 j hj i ij)
  --> n0 : 0 < nl i j
  obtain ⟨x,X,ex⟩ := liex A
  --> x : ℝ;  X : I01 x;  ex : li (tk i) (tk (i + 1)) x = a
  obtain ⟨y,Y,ey⟩ : ∃ y, I01 y ∧ pb i j x y = b := liex ⟨by split_ifs; exacts [ex.le.trans ab,B.1],B.2⟩
  obtain ⟨l,L,el⟩ := liex hd
  --> l : ℝ;  L : I01 l;  el : li (b - a) (b + a) l = d
  obtain ⟨s,hs,z,Z,ez⟩ := subd n0 L
  --> s : ℕ;  hs : s < nl i j;  z : ℝ;  Z : I01 z;  ez : (↑s + z) / ↑(nl i j) = l
  have H := if1 (H s hs)
  let g (a b z : ℝ) := pf a b (b-a+2*a*((s+z)/nl i j)) (pp 1 4 i a+pp 1 4 j b+2*ep) ((pp 0 5 i a-pp 0 5 j b)*(a^2-b^2)/2) (kf 0 i j a b) (kf 1 i j a b) (kf 2 i j a b)
  have : 0 ≤ g (li (tk i) (tk (i+1)) x) (pb i j x y) z := by
    refine bern F (n := 7) (f := fun z => g _ _ z) (by simp only [g,pf]; deg) (by decide) Z fun r hr => ?_
    --> r : ℕ;  hr : r < 7 + 1
    --> ⊢ 0 ≤ ∑ i_1 ∈ range (7 + 1), BB 7 r i_1 * g (li (tk i) (tk (i + 1)) x) (pb i j x y) ↑i_1
    refine bern2 F (n := pn i j) (m := 13) (fun x y => ∑ z ∈ range 8, BB 7 r z*g (li (tk i) (tk (i+1)) x) (pb i j x y) z) (fun y => .sum fun _ _ => .cm _ ?_) (fun x => .sum fun _ _ => .cm _ ?_) (by unfold pn; split_ifs <;> decide) (by decide) X Y fun p hp q hq => H p hp q hq r hr
    --> Y : I01 y✝;  ey : pb i j x y✝ = b;  x✝ : x✝¹ < 8
    --> ⊢ Deg (pn i j) fun x => g (li (tk i) (tk (i + 1)) x) (pb i j x y) ↑x✝¹
    · simp only [g,pf,pb,li,pn]; split_ifs <;> deg
    --> X : I01 x✝²;  ex : li (tk i) (tk (i + 1)) x✝² = a;  ey : pb i j x✝² y = b;  x✝ : x✝¹ < 8
    --> ⊢ Deg 13 fun y => g (li (tk i) (tk (i + 1)) x) (pb i j x y) ↑x✝¹
    · simp only [g,pf,pb,li]; deg
  simp only [g,ex,ey,ez,show b-a+2*a*l = d by rw [← el,li]; ring, pf,kf,ppS F hj B,ppS F (by omega) A] at this
  simp only [Kw,Kf]; /-> ⊢ d ^ 3 * (∑ r ∈ range 10, Sp (18 + 10 * 0 + r) 3 (a ^ 2) * Sp (18 + 10 * 0 + r) 3 (b ^ 2) + (a ^ 2 + b ^ 2 - d ^ 2) / 2 * ∑ r ∈ range 10, Sp (18 + 10 * 1 + r) 3 (a ^ 2) * Sp (18 + 10 * 1 + r) 3 (b ^ 2) + (3 * ((a ^ 2 + b ^ 2 - d ^ 2) / 2) ^ 2 - a ^ 2 * b ^ 2) / 2 * ∑ r ∈ range 10, Sp (18 + 10 * 2 + r) 3 (a ^ 2) * Sp (18 + 10 * 2 + r) 3 (b ^ 2)) ≤ … -/ linarith only [this]
lemma cellD {k s j x y z} (hk : k < KK) (hs : s < ns k) (hj : j < 128) (X : I01 x) (Y : I01 y) (hz : z < 2) (f α χ : ℝ) :
    let G := fun z => FF k s j z (tt k s x) (li (cs (j+1)) (cs j) y)
    0 ≤ f^2*G z+2*f*α*G 2+2*f*χ*G 3+α^2*G 4+χ^2*G 5 := by
  let G (z) (x y : ℝ) := FF k s j z (tt k s x) (li (cs (j+1)) (cs j) y)
  have D {n} {g : ℕ → ℝ → ℝ} (h : ∀ z, Deg n (g z)) : Deg n fun x => f^2*g z x+2*f*α*g 2 x+2*f*χ*g 3 x+α^2*g 4 x+χ^2*g 5 x :=
    ((((((h _).cm _).add ((h _).cm _)).add ((h _).cm _)).add ((h _).cm _)).add ((h _).cm _)).mono (by simp)
  refine bern2 F (fun x y => f^2*G z x y+2*f*α*G 2 x y+2*f*χ*G 3 x y+α^2*G 4 x y+χ^2*G 5 x y) (fun y => D fun z => (FFd k s j z 0 0 _).1) (fun x => D fun z => (FFd k s j z _ _ _).2) (by decide) (by decide) X Y fun p hp q hq => ?_
  --> p : ℕ;  hp : p < 23 + 1;  q : ℕ;  hq : q < 8 + 1
  --> ⊢ 0 ≤ ∑ i ∈ range (23 + 1), BB 23 p i * ∑ j ∈ range (8 + 1), BB 8 q j * (f ^ 2 * G z ↑i ↑j + 2 * f * α * G 2 ↑i ↑j + 2 * f * χ * G 3 ↑i ↑j + α ^ 2 * G 4 ↑i ↑j + χ ^ 2 * G 5 ↑i ↑j)
  let H (z) := ∑ x ∈ range 24, BB 23 p x*∑ y ∈ range 9, BB 8 q y*G z x y
  have h : ok5 (min (H 0) (H 1)) (H 2) (H 3) (H 4) (H 5) = 1 := if1 (F.2.2.2.2.2.1 j hj k hk s hs) p hp q hq
  obtain ⟨a,b,c⟩ := if1 h
  --> a : 0 < H 4;  b : 0 < H 5;  c : H 2 ^ 2 / H 4 + H 3 ^ 2 / H 5 ≤ min (H 0) (H 1)
  have c := c.trans (show _ ≤ H z by interval_cases z; /-> hz : 0 < 2;  D : ∀ {n : ℕ} {g : ℕ → ℝ → ℝ}, (∀ (z : ℕ), Deg n (g z)) → Deg n fun x => f ^ 2 * g 0 x + 2 * f * α * g 2 x + 2 * f * χ * g 3 x + α ^ 2 * g 4 x + χ ^ 2 * g 5 x  ⊢ min (H 0) (H 1) ≤ H 0 -/ exacts [min_le_left _ _,min_le_right _ _])
  --> c : H 2 ^ 2 / H 4 + H 3 ^ 2 / H 5 ≤ H z
  trans f^2*H z+2*f*α*H 2+2*f*χ*H 3+α^2*H 4+χ^2*H 5
  --> ⊢ 0 ≤ f ^ 2 * H z + 2 * f * α * H 2 + 2 * f * χ * H 3 + α ^ 2 * H 4 + χ ^ 2 * H 5
  · clear_value H; grw [← c]
    --> ⊢ 0 ≤ f ^ 2 * (H 2 ^ 2 / H 4 + H 3 ^ 2 / H 5) + 2 * f * α * H 2 + 2 * f * χ * H 3 + α ^ 2 * H 4 + χ ^ 2 * H 5
    have : 0 ≤ (f*H 2+α*H 4)^2/H 4+(f*H 3+χ*H 5)^2/H 5 := by positivity
    refine this.trans_eq ?_; field_simp; /-> ⊢ (f * H 2 + α * H 4) ^ 2 * H 5 + H 4 * (f * H 3 + χ * H 5) ^ 2 = f * (f * (H 2 ^ 2 * H 5 + H 4 * H 3 ^ 2) + H 2 * α * H 4 * H 5 * 2 + H 4 * H 3 * χ * H 5 * 2) + α ^ 2 * H 4 ^ 2 * H 5 + H 4 * χ ^ 2 * H 5 ^ 2 -/ ring
  --> ⊢ f ^ 2 * H z + 2 * f * α * H 2 + 2 * f * χ * H 3 + α ^ 2 * H 4 + χ ^ 2 * H 5 ≤ …
  · simp only [H,mul_sum,← sum_add_distrib]; exact sum_le_sum fun _ _ => sum_le_sum fun _ _ => le_of_eq (by ring)
lemma oneD {t θ φ η : ℝ} {d : ℕ → ℝ} (t0 : 0 < t) (t1 : t ≤ TT) (hθ : 0 ≤ θ ∧ θ ≤ Real.pi) (hφ : 0 ≤ φ ∧ φ ≤ 2*Real.pi) (η0 : 0 < η) (ηe : EE t (t*Real.cos θ) = η^2)
    (hY : ∀ n < 6, Y1 n^2+Y2 n^2+Y3 n^2 = YR n^2) (d0 : ∀ n < 6, 0 < d n) (de : ∀ n < 6, d n^2 = t^2+YR n^2-2*t*kap θ φ n)
    (NC : 0 ≤ (Sp 1 4 (t^2)+2*ep)*d 0^2+Sp 0 5 (t^2)*(t^2-YR 0^2)/2) :
    ∃ o : ℝ, (o = 1 ∧ t ≤ bb ∨ o = 0 ∧ bb ≤ t) ∧ ∀ f α γ n : ℝ, α^2 ≤ n → (γ-Real.cos θ*α)^2 ≤ (1-Real.cos θ^2)*(n-α^2) →
    let u := t^2; let w := t*Real.cos θ; let E := η^2
    0 ≤ f^2*(dv w E t (An 2 5 8 u w) (An 10 5 7 u w) (-5*An 2 4 8 u w) (Ad 2 5 8 u w) (-5*An 10 4 7 u w) (Ad 10 5 7 u w)+E*(mu-E*Kw u u u/2+o*bon t/t+η*(c0*Sp 18 3 u-(Sp 1 4 u+Sp 0 5 u/2)/t-∑ n ∈ range 6, YZ n*nt u (d n) (YR n^2))))
      +2*f*(B1 t E (Sp 0 5 u) (-5*Sp 0 4 u) (20*Sp 0 3 u) (-4*Sp 1 3 u) (An 2 5 8 u w)*t*α+B2 t (Sp 0 5 u) (An 10 5 7 u w)*γ)+At t E (Sp 0 5 u) (Sp 1 4 u)*n+2*t^2*(-5*Sp 0 4 u)*E*α^2 := by
  obtain ⟨k,hk,T⟩ := cov1 F t0.le t1
  --> k : ℕ;  hk : k < KK;  T : tk k ≤ t ∧ t ≤ tk (k + 1)
  obtain ⟨s,hs,x,X,ex⟩ := cov2 F hk T
  --> s : ℕ;  hs : s < ns k;  x : ℝ;  X : I01 x;  ex : tt k s x = t
  obtain ⟨j,hj,j1,j2⟩ := cover (fun j => j*Real.pi/128) (n := 128) (t := θ) (by decide) (by simpa using hθ.1) (by simpa using hθ.2)
  --> j : ℕ;  hj : j < 128;  j1 : ↑j * Real.pi / 128 ≤ θ;  j2 : θ ≤ ↑(j + 1) * Real.pi / 128
  obtain ⟨h,hh,h1,h2⟩ := cover (fun j => j*Real.pi/128) (n := 256) (t := φ) (by decide) (by simpa using hφ.1) (by push_cast; /-> ⊢ φ ≤ 256 * Real.pi / 128 -/ linarith [hφ.2])
  --> h : ℕ;  hh : h < 256;  h1 : ↑h * Real.pi / 128 ≤ φ;  h2 : φ ≤ ↑(h + 1) * Real.pi / 128
  have C : cs (j+1) ≤ Real.cos θ ∧ Real.cos θ ≤ cs j := ⟨Real.cos_le_cos_of_nonneg_of_le_pi hθ.1 (by grw [show j+1 ≤ 128 from hj]; simp) j2, Real.cos_le_cos_of_nonneg_of_le_pi (by positivity) hθ.2 j1⟩
  obtain ⟨y,Y,ey⟩ := liex C
  --> y : ℝ;  Y : I01 y;  ey : li (cs (j + 1)) (cs j) y = Real.cos θ
  push_cast at j2 h2
  --> j2 : θ ≤ (↑j + 1) * Real.pi / 128;  h2 : φ ≤ (↑h + 1) * Real.pi / 128
  have K (n hn) := kapb (θ := θ) (φ := φ) (j := j) (h := h) (hY n hn) (abs_le.2 ⟨by linarith,by linarith⟩) (abs_le.2 ⟨by linarith,by linarith⟩)
  --> K : ∀ n < 6, ka j h n 0 ≤ kap θ φ n ∧ kap θ φ n ≤ ka j h n 1 ∧ kap θ φ n ≤ YR n
  obtain ⟨k1,k2,k3⟩ := F.1.2.1 k hk
  --> k1 : tk k < tk (k + 1);  k2 : 0 < ns k;  k3 : tk (k + 1) ≤ bb ∨ bb ≤ tk k
  have k1 := sub_pos.2 k1
  --> k1 : 0 < tk (k + 1) - tk k
  have a1 : tt k s 0 ≤ t := by rw [← ex]; unfold tt li; gcongr; /-> ⊢ 0 ≤ x -/ exact X.1
  have a2 : t ≤ tt k s 1 := by rw [← ex]; unfold tt li; gcongr; /-> ⊢ x ≤ 1 -/ exact X.2
  have a3 (n) (hn : n < 6) : tt k s 1 < YR n := by
    refine lt_of_le_of_lt (le_trans ?_ (tkm F hk le_rfl)) (F.2.2.2.2.1 n hn).2
    --> ⊢ tt k s 1 ≤ tk k.succ
    have : ((s:ℝ)+1)*(1/ns k) ≤ 1 := by rw [mul_one_div,div_le_one (by positivity)]; /-> ⊢ ↑s + 1 ≤ ↑(ns k) -/ exact_mod_cast hs
    unfold tt li; grw [this]; /-> ⊢ tk k + (tk (k + 1) - tk k) * 1 ≤ tk k.succ -/ simp
  have Z0 (n) : 0 ≤ YZ n := by unfold YZ NQ; /-> ⊢ 0 ≤ ↑(if n = 0 then 6 else if n = 1 then 4 else 1) / √(ND n) -/ positivity
  have R0 : 0 ≤ YR 0 := Real.sqrt_nonneg _
  have κ0 : kap θ φ 0 = YR 0*Real.cos θ := by
    have a : Y1 0 = 0 := by norm_num [Y1,NX,NY]
    have b : Y2 0 = 0 := by norm_num [Y2,NX,NY,NZ]
    have c : 0 ≤ Y3 0 := by
      refine div_nonneg ?_ (F.2.2.2.2.1 0 (by decide)).1.le
      --> ⊢ 0 ≤ N3 0 - be * N2 0
      rw [sub_nonneg,N3,le_div_iff₀ lb0]; norm_num [N2,NX,NY,NZ,be]; /-> ⊢ 34727943 / 40000000 * lb ≤ 847023 / 200000 -/ nlinarith only [lb2,lb0]
    rw [kap,a,b,(sq_eq_sq₀ c R0).1 (by simpa [a,b] using hY 0 (by decide))]; /-> ⊢ Real.sin θ * (Real.cos φ * 0 + Real.sin φ * 0) + Real.cos θ * YR 0 = YR 0 * Real.cos θ -/ ring
  obtain ⟨g0,g1⟩ := signs F t0.le t1
  --> g0 : 0 ≤ Sp 0 5 (t ^ 2)
  --> g1 : 0 ≤ (1 - be * t) * (Sp 1 4 (t ^ 2) + ep) - (1 + be * t) * Sp 0 5 (t ^ 2) / 2
  have g2 : 0 ≤ Sp 1 4 (t^2)-Sp 0 5 (t^2)/2+ep := nonneg_of_mul_nonneg_right (a := 1-be*t) (by unfold be at *; linarith [mul_nonneg t0.le g0]) (by unfold be; /-> ⊢ 0 < 1 - 0.205 * t -/ linarith [T4 F])
  have W := if1 (F.2.2.2.2.2.2.2.1 j hj k hk s hs h hh)
  --> W : ∑ n ∈ range 5, YZ (n + 1) * (fun n => w1 (tt k s 0) (tt k s 1) (ka j h (n + 1) 1) (YR (n + 1))) n ≤ WW k s 0 j ∧ ∑ n ∈ range 5, YZ (n + 1) * w2 (tt k s 0) (tt k s 1) (ka j h (n + 1) 0) (YR (n + 1)) ((fun n => w1 (tt k s 0) (tt k s 1) (ka j h (n + 1) 1) (YR (n + 1))) n) ≤ WW k s 1 j
  have V : ∑ n ∈ range 5, YZ (n+1)*nt (t^2) (d (n+1)) (YR (n+1)^2) ≤ (Sp 1 4 (t^2)-Sp 0 5 (t^2)/2+ep)*WW k s 0 j+Sp 0 5 (t^2)*WW k s 1 j := by
    grw [← W.1,← W.2]; rw [mul_sum,mul_sum,← sum_add_distrib]; refine sum_le_sum fun n hn => ?_
    --> n : ℕ;  hn : n ∈ range 5
    --> ⊢ … ≤ … * (YZ (n + 1) * (fun n => w1 (tt k s 0) (tt k s 1) (ka j h (n + 1) 1) (YR (n + 1))) n) + Sp 0 5 (t ^ 2) * (YZ (n + 1) * w2 (tt k s 0) (tt k s 1) (ka j h (n + 1) 0) (YR (n + 1)) ((fun n => w1 (tt k s 0) (tt k s 1) (ka j h (n + 1) 1) (YR (n + 1))) n))
    have hn : n+1 < 6 := by have := mem_range.1 hn; /-> this : n < 5 -/ omega
    beta_reduce; generalize n+1 = m at *
    --> m : ℕ;  hn : m < 6
    --> ⊢ YZ m * nt (t ^ 2) (d m) (YR m ^ 2) ≤ … * (YZ m * w1 (tt k s 0) (tt k s 1) (ka j h m 1) (YR m)) + Sp 0 5 (t ^ 2) * (YZ m * w2 (tt k s 0) (tt k s 1) (ka j h m 0) (YR m) (w1 (tt k s 0) (tt k s 1) (ka j h m 1) (YR m)))
    have d0 := d0 m hn
    --> d0 : 0 < d m
    have u := w1b t0.le a1 a2 (a3 m hn) (K m hn).2.1 (K m hn).2.2 d0 (de m hn)
    --> u : 1 / d m ≤ w1 (tt k s 0) (tt k s 1) (ka j h m 1) (YR m)
    have v := w2b t0.le a1 a2 (K m hn).1 d0 (de m hn) u
    --> v : t * (t - kap θ φ m) * (1 / d m) ^ 3 ≤ w2 (tt k s 0) (tt k s 1) (ka j h m 0) (YR m) (w1 (tt k s 0) (tt k s 1) (ka j h m 1) (YR m))
    have := Z0 m
    --> this : 0 ≤ YZ m
    grw [← v,← u,← ep0]; apply le_of_eq
    --> ⊢ YZ m * nt (t ^ 2) (d m) (YR m ^ 2) = (Sp 1 4 (t ^ 2) - Sp 0 5 (t ^ 2) / 2 + 0) * (YZ m * (1 / d m)) + Sp 0 5 (t ^ 2) * (YZ m * (t * (t - kap θ φ m) * (1 / d m) ^ 3))
    rw [nt,show YR m^2 = d m^2-t^2+2*t*kap θ φ m by linarith [de m hn]]; field_simp; /-> ⊢ YZ m * (Sp 1 4 (t ^ 2) * d m ^ 2 * 2 + Sp 0 5 (t ^ 2) * (t ^ 2 - (d m ^ 2 - t ^ 2 + t * 2 * kap θ φ m))) = YZ m * (d m ^ 2 * (Sp 1 4 (t ^ 2) * 2 - Sp 0 5 (t ^ 2) + 2 * 0) + t * Sp 0 5 (t ^ 2) * 2 * (t - kap θ φ m)) -/ ring
  have z6 : 0 < 6 := by decide
  have V0 := mul_le_mul_of_nonneg_left (iqb (d0 0 z6) (w1b (k := YR 0*cs j) t0.le a1 a2 (a3 0 z6) (by rw [κ0]; grw [C.2]) (K 0 z6).2.2 (d0 0 z6) (de 0 z6))) NC
  --> V0 : ((Sp 1 4 (t ^ 2) + 2 * ep) * d 0 ^ 2 + Sp 0 5 (t ^ 2) * (t ^ 2 - YR 0 ^ 2) / 2) * (1 / d 0 ^ 3) ≤ ((Sp 1 4 (t ^ 2) + 2 * ep) * d 0 ^ 2 + Sp 0 5 (t ^ 2) * (t ^ 2 - YR 0 ^ 2) / 2) * (w1 (tt k s 0) (tt k s 1) (YR 0 * cs j) (YR 0) ^ 3 * iq (d 0 ^ 2 * w1 (tt k s 0) (tt k s 1) (YR 0 * cs j) (YR 0) ^ 2 - 1))
  have V1 : nt (t^2) (d 0) (YR 0^2) ≤ _ := le_trans (by have := d0 0 z6; rw [nt]; field_simp; linarith [mul_pos ep0 (pow_pos this 2)]) V0
  --> V1 : nt (t ^ 2) (d 0) (YR 0 ^ 2) ≤ ((Sp 1 4 (t ^ 2) + 2 * ep) * d 0 ^ 2 + Sp 0 5 (t ^ 2) * (t ^ 2 - YR 0 ^ 2) / 2) * (w1 (tt k s 0) (tt k s 1) (YR 0 * cs j) (YR 0) ^ 3 * iq (d 0 ^ 2 * w1 (tt k s 0) (tt k s 1) (YR 0 * cs j) (YR 0) ^ 2 - 1))
  have V2 := mul_le_mul_of_nonneg_left V1 (Z0 0)
  --> V2 : YZ 0 * nt (t ^ 2) (d 0) (YR 0 ^ 2) ≤ YZ 0 * (((Sp 1 4 (t ^ 2) + 2 * ep) * d 0 ^ 2 + Sp 0 5 (t ^ 2) * (t ^ 2 - YR 0 ^ 2) / 2) * (w1 (tt k s 0) (tt k s 1) (YR 0 * cs j) (YR 0) ^ 3 * iq (d 0 ^ 2 * w1 (tt k s 0) (tt k s 1) (YR 0 * cs j) (YR 0) ^ 2 - 1)))
  rw [de 0 z6,κ0] at V2
  --> V2 : YZ 0 * nt (t ^ 2) (d 0) (YR 0 ^ 2) ≤ YZ 0 * (((Sp 1 4 (t ^ 2) + 2 * ep) * (t ^ 2 + YR 0 ^ 2 - 2 * t * (YR 0 * Real.cos θ)) + …) * (… * iq ((t ^ 2 + YR 0 ^ 2 - 2 * t * (YR 0 * Real.cos θ)) * … - 1)))
  have Br : br t (t*Real.cos θ) (Sp 0 5 (t^2)) (Sp 1 4 (t^2)) (Sp 18 3 (t^2)) (WW k s 0 j) (WW k s 1 j) (w1 (tt k s 0) (tt k s 1) (YR 0*cs j) (YR 0)) ≤ t*(c0*Sp 18 3 (t^2)-(Sp 1 4 (t^2)+Sp 0 5 (t^2)/2)/t-∑ n ∈ range 6, YZ n*nt (t^2) (d n) (YR n^2)) := by
    rw [sum_range_succ',mul_sub,mul_sub,mul_div_cancel₀ _ t0.ne']; simp only [br,iq] at V2 ⊢
    --> V2 : YZ 0 * nt (t ^ 2) (d 0) (YR 0 ^ 2) ≤ YZ 0 * (… * (… * (1 - 1.5 * … + 1.875 * ((t ^ 2 + YR 0 ^ 2 - 2 * t * (YR 0 * Real.cos θ)) * w1 (tt k s 0) (tt k s 1) (YR 0 * cs j) (YR 0) ^ 2 - 1) ^ 2)))
    --> ⊢ (long)
    linear_combination t*V+t*V2
  refine ⟨bo k, by unfold bo; split_ifs with e; exacts [.inl ⟨by simp,T.2.trans e⟩,.inr ⟨by simp,(k3.resolve_left e).trans T.1⟩], fun f α γ n n0 cs' => ?_⟩
  --> f α γ n : ℝ;  n0 : α ^ 2 ≤ n;  cs' : (γ - Real.cos θ * α) ^ 2 ≤ (1 - Real.cos θ ^ 2) * (n - α ^ 2)
  --> ⊢ let u := t ^ 2; let w := t * Real.cos θ; let E := η ^ 2; 0 ≤ f ^ 2 * (… + E * (mu - E * Kw u u u / 2 + bo k * bon t / t + …)) + … + At t E (Sp 0 5 u) (Sp 1 4 u) * n + …
  refine qfin t0 (Real.cos_sq_le_one θ) n0 cs' fun f α χ => ?_
  --> n0 : α✝ ^ 2 ≤ n;  cs' : (γ - Real.cos θ * α✝) ^ 2 ≤ (1 - Real.cos θ ^ 2) * (n - α✝ ^ 2);  χ : ℝ
  --> ⊢ (long)
  have e1 (a d L w) : an a (d+1) L k t w = An a (d+1) L (t^2) w := by simp only [an,An,ppS F hk T]
  have e2 (a d L w) : ad a (d+1) L k t w = Ad a (d+1) L (t^2) w := by simp only [ad,Ad,ppS F hk T]
  have e3 : rest k t = Kw (t^2) (t^2) (t^2) := by simp only [rest,Kw,kf,Kf,ppS F hk T]; ring
  have u := cellD F hk hs hj X Y (z := 0) (by decide) f α χ
  --> u : have G := fun z => FF k s j z (tt k s x) (li (cs (j + 1)) (cs j) y); 0 ≤ f ^ 2 * G 0 + 2 * f * α * G 2 + 2 * f * χ * G 3 + α ^ 2 * G 4 + χ ^ 2 * G 5
  --> ⊢ (long)
  have v := cellD F hk hs hj X Y (z := 1) (by decide) f α χ
  --> v : have G := fun z => FF k s j z (tt k s x) (li (cs (j + 1)) (cs j) y); 0 ≤ f ^ 2 * G 1 + 2 * f * α * G 2 + 2 * f * χ * G 3 + α ^ 2 * G 4 + χ ^ 2 * G 5
  --> ⊢ (long)
  simp only [ex,ey,FF,ent,e1,e2,e3,ηe,ppS F hk T,Nat.reduceLT,Nat.reduceEqDiff,if_true,if_false,Nat.cast_zero,Nat.cast_one,Nat.reduceAdd] at u v
  generalize br _ _ _ _ _ _ _ _ = r at u v Br
  --> r : ℝ
  --> Br : r ≤ t * (c0 * Sp 18 3 (t ^ 2) - (Sp 1 4 (t ^ 2) + Sp 0 5 (t ^ 2) / 2) / t - ∑ n ∈ range 6, YZ n * nt (t ^ 2) (d n) (YR n ^ 2))
  --> ⊢ (long)
  rw [← sub_add_cancel (_+χ^2*_) (eta 0 (η^2) (e0 k s j)*(f^2*η^2*r))] at u
  have := etab η0 (show 0 < e0 k s j by unfold e0; positivity) u (by linarith only [v])
  have w := mul_div_cancel₀ (bo k*bon t) t0.ne'
  --> w : t * (bo k * bon t / t) = bo k * bon t  ⊢ (long)
  linear_combination this+f^2*η^3*Br-f^2*η^2*w
omit F
end
section
open Numerics
lemma mx_d (n : ℕ) (x : ℝ) : HasDerivAt (fun x : ℝ => max x 0^(n+2)) ((n+2)*max x 0^(n+1)) x := …  -- left out, as it's much like another proof
def mx (n : ℕ) (x : ℝ) := max x 0^n
lemma mx_c (n) : ContDiff ℝ 1 (mx (n+2)) := contDiff_one_iff_deriv.2 ⟨fun x => (mx_d n x).differentiableAt, by
  unfold mx; rw [funext fun x => (mx_d n x).deriv]; fun_prop⟩
lemma HasDerivAt.mx' {f : ℝ → ℝ} {d x} (h : HasDerivAt f d x) (n) : HasDerivAt (fun x => mx (n+2) (f x)) ((n+2)*mx (n+1) (f x)*d) x := (mx_d n _).comp x h
def b0 : ℝ := 65535/1073741824
lemma b00 : 0 < b0 := by norm_num [b0]
def A0 (s : ℝ) := mx 3 (b0-s)*(8*b0^2+9*b0*s+3*s^2)/(8*Real.pi*b0^5*s)
def A1 (s : ℝ) := mx 2 (b0-s)*(2*b0^3+4*b0^2*s+6*b0*s^2+3*s^3)/(4*Real.pi*b0^5*s^3)
def A2 (s : ℝ) := 3*mx 1 (b0-s)*(b0^4+b0^3*s+b0^2*s^2+b0*s^3+s^4)/(4*Real.pi*b0^5*s^5)
lemma A00 {s} (h : 0 ≤ s) : 0 ≤ A0 s := by have := b00; unfold A0 mx; /-> this : 0 < b0  ⊢ 0 ≤ max (b0 - s) 0 ^ 3 * (8 * b0 ^ 2 + 9 * b0 * s + 3 * s ^ 2) / (8 * Real.pi * b0 ^ 5 * s) -/ positivity
lemma A10 {s} (h : 0 ≤ s) : 0 ≤ A1 s := by have := b00; unfold A1 mx; positivity
lemma Az {s} (h : b0 ≤ s) : A0 s = 0 ∧ A1 s = 0 ∧ A2 s = 0 := by simp [A0,A1,A2,mx,h]
lemma A_d {v c : ℝ} (h : 0 < v+c) : HasDerivAt (fun v => A0 √(v+c)) (-A1 √(v+c)) v ∧ HasDerivAt (fun v => A1 √(v+c)) (-A2 √(v+c)) v := by
  have := b00
  --> this : 0 < b0
  have s0 := Real.sqrt_pos.2 h
  --> s0 : 0 < √(v + c)
  have d := ((hasDerivAt_id' v).add_const c).sqrt h.ne'
  --> d : HasDerivAt (fun y => √(y + c)) (1 / (2 * √(v + c))) v
  refine ⟨((((d.const_sub b0).mx' 1).fun_mul (((d.const_mul _).const_add _).fun_add ((d.fun_pow 2).const_mul _))).fun_div (d.const_mul _) (by positivity)).congr_deriv ?_,
    ((((d.const_sub b0).mx' 0).fun_mul ((((d.const_mul _).const_add _).fun_add ((d.fun_pow 2).const_mul _)).fun_add ((d.fun_pow 3).const_mul _))).fun_div ((d.fun_pow 3).const_mul _) (by positivity)).congr_deriv ?_⟩
  all_goals
    generalize √(v+c) = s at *
    simp only [A1,A2,mx]
    rcases le_total (b0-s) 0 with k|k
    · rw [max_eq_right k]; simp
    · rw [max_eq_left k]; push_cast; field_simp; ring
def pa (a : ℝ) (x : Space) := A0 √(‖x‖^2+a^2)
def sa (a : ℝ) (x : Space) := (A1 √(‖x‖^2+a^2)/2) • x
lemma pa0 (a x) : 0 ≤ pa a x := A00 (Real.sqrt_nonneg _)
lemma pa_c {a} (h : 0 < a) : ContDiff ℝ 1 (pa a) ∧ ContDiff ℝ 1 (sa a) := by
  have := b00
  --> this : 0 < b0
  have s : ContDiff ℝ 1 fun x : Space => √(‖x‖^2+a^2) := ((contDiff_norm_sq ℝ).add contDiff_const).sqrt fun _ => by positivity
  have m3 : ContDiff ℝ 1 (mx 3) := mx_c 1
  have m2 : ContDiff ℝ 1 (mx 2) := mx_c 0
  have k (s : ℝ) (h : 0 < s) : ContDiffAt ℝ 1 A0 s ∧ ContDiffAt ℝ 1 A1 s := ⟨.div (by fun_prop) (by fun_prop) (by positivity), .div (by fun_prop) (by fun_prop) (by positivity)⟩
  exact ⟨contDiff_iff_contDiffAt.2 fun x => (k _ (by positivity)).1.comp x s.contDiffAt, contDiff_iff_contDiffAt.2 fun x => (((k _ (by positivity)).2.comp x s.contDiffAt).div_const 2).smul contDiffAt_id⟩
lemma pa_d {a} (h : 0 < a) (x v) : fderiv ℝ (pa a) x v = -4*⟪sa a x,v⟫ := by
  rw [(ld (pa_c h).1 x v).unique ((A_d (v := ‖x‖^2) (c := a^2) (by positivity)).1.comp_of_eq 0 (l_sq x v) (by simp)), sa, real_inner_smul_left]; /-> ⊢ -A1 √(‖x‖ ^ 2 + a ^ 2) * (2 * ⟪x, v⟫) = -4 * (A1 √(‖x‖ ^ 2 + a ^ 2) / 2 * ⟪x, v⟫) -/ ring
lemma pa_z {a} {x : Space} (h : b0 ≤ ‖x‖) : pa a x = 0 := (Az (h.trans (Real.le_sqrt_of_sq_le (by nlinarith)))).1
def Ld (σ : Space → Space) : Space → ℝ → Space → ℝ := fun x u ξ => dvg σ x*u^2+2*u*⟪σ x,ξ⟫
def La (a : ℝ) (x : Space) (u : ℝ) (ξ : Space) := 4*(pa a x*u^2/‖x‖)-2*(pa a x*(‖ξ‖^2/4+4*u^2)+4*‖sa a x‖*u^2)
lemma Ld_n {σ} (c : ContDiff ℝ 1 σ) (R) {ψ} (h : T1 ψ) (i) : Ng (fun x => Ld σ (x i-R) (ψ x) (gr ψ x i)) 0 :=
  (ibp h.sq (Zc i R) c).cg (fun x => by rw [gr_sq h.d,real_inner_smul_right,Ld]) le_rfl
lemma La_n {a} (a0 : 0 < a) (R) {ψ} (h : T1 ψ) (i) : Ng (fun x => La a (x i-R) (ψ x) (gr ψ x i)) 0 := by
  obtain ⟨c,s⟩ := pa_c a0
  --> c : ContDiff ℝ 1 (pa a);  s : ContDiff ℝ 1 (sa a)
  have c' : ContDiff ℝ 1 fun x : Cf => pa a (x i-R) := by fun_prop
  have T := h.sq.mul c'
  --> T : T1 fun x => pa a (x i - R) * ψ x ^ 2
  have d := h.d
  --> d : ContDiff ℝ 1 ψ
  have I : Integrable fun x => pa a (x i-R)*(‖gr ψ x i‖^2/4+4*ψ x^2)+4*‖sa a (x i-R)‖*ψ x^2 := h.int (by fun_prop)
  refine (((hw T (fun x => mul_nonneg (pa0 _ _) (sq_nonneg _)) (Zc i R)).mul 4 (by norm_num)).add (ngm I (-2))).cg (fun x => by rw [La]; ring) ?_
  --> ⊢ 4 * (1 / 2 * ∫ (x : Cf), ‖gr (fun x => pa a (x i - R) * ψ x ^ 2) x i‖) + -2 * ∫ (x : Cf), pa a (x i - R) * (‖gr ψ x i‖ ^ 2 / 4 + 4 * ψ x ^ 2) + 4 * ‖sa a (x i - R)‖ * ψ x ^ 2 ≤ 0
  have := integral_mono (T.int (gr_c T.d i).norm) I fun x => by
    --> x : Cf
    --> ⊢ ‖gr (fun x => pa a (x i - R) * ψ x ^ 2) x i‖ ≤ pa a (x i - R) * (‖gr ψ x i‖ ^ 2 / 4 + 4 * ψ x ^ 2) + 4 * ‖sa a (x i - R)‖ * ψ x ^ 2
    have : gr (fun x : Cf => pa a (x i-R)) x i = (-4:ℝ)•sa a (x i-R) := by
      rw [gr_one (p := fun y => pa a (y-R)) (by fun_prop),if_pos rfl]
      --> ⊢ gradient (fun y => pa a (y - R)) (x i) = -4 • sa a (x i - R)
      exact ext_inner_right ℝ fun v => by simp [gradient,fderiv_comp_sub,pa_d a0,real_inner_smul_left]
    beta_reduce; rw [gr_mul c' h.sq.d,gr_sq d,this]; grw [norm_add_le]
    --> ⊢ ‖pa a (x i - R) • (2 * ψ x) • gr ψ x i‖ + ‖ψ x ^ 2 • -4 • sa a (x i - R)‖ ≤ …
    simp only [norm_smul,norm_mul,norm_neg,Real.norm_eq_abs,abs_sq,abs_of_nonneg (pa0 _ _),Nat.abs_ofNat]; rw [← sq_abs (ψ x)]
    --> ⊢ pa a (x i - R) * (2 * |ψ x| * ‖gr ψ x i‖) + |ψ x| ^ 2 * (4 * ‖sa a (x i - R)‖) ≤ pa a (x i - R) * (‖gr ψ x i‖ ^ 2 / 4 + 4 * |ψ x| ^ 2) + 4 * ‖sa a (x i - R)‖ * |ψ x| ^ 2
    linarith [mul_nonneg (pa0 a (x i-R)) (sq_nonneg (‖gr ψ x i‖-4*|ψ x|))]
  --> this : ∫ (x : Cf), ‖gr (fun x => pa a (x i - R) * ψ x ^ 2) x i‖ ≤ ∫ (x : Cf), pa a (x i - R) * (‖gr ψ x i‖ ^ 2 / 4 + 4 * ψ x ^ 2) + 4 * ‖sa a (x i - R)‖ * ψ x ^ 2
  linarith
def Bn (r B : ℝ) := (r ≤ b0 → Real.pi*B ≤ 1.5/b0/r-13/b0^2-15/8/b0^3+15/8*r^2/b0^5) ∧ (b0*0.999 ≤ r → B ≤ 0)
lemma bonB {r t o : ℝ} (r0 : 0 < r) (t0 : 0 < t) (h1 : r ≤ t*(1+be*r)) (h2 : t*(1-be*r) ≤ r) (h : o = 1 ∧ t ≤ bb ∨ o = 0 ∧ bb ≤ t) : Bn r (o*bon t/t) := by
  unfold Bn be bb b0 at *
  --> h1 : r ≤ t * (1 + 0.205 * r);  h2 : t * (1 - 0.205 * r) ≤ r
  --> h : o = 1 ∧ t ≤ 1 / 16384 ∨ o = 0 ∧ 1 / 16384 ≤ t
  --> ⊢ (r ≤ 65535 / 1073741824 → Real.pi * (o * bon t / t) ≤ 1.5 / (65535 / 1073741824) / r - 13 / (65535 / 1073741824) ^ 2 - 15 / 8 / (65535 / 1073741824) ^ 3 + 15 / 8 * r ^ 2 / (65535 / 1073741824) ^ 5) ∧ (65535 / 1073741824 * 0.999 ≤ r → o * bon t / t ≤ 0)
  rcases h with ⟨rfl,h⟩|⟨rfl,h⟩
  swap
  --> h : 1 / 16384 ≤ t
  --> ⊢ (r ≤ 65535 / 1073741824 → Real.pi * (0 * bon t / t) ≤ …) ∧ (65535 / 1073741824 * 0.999 ≤ r → 0 * bon t / t ≤ 0)
  · exact ⟨fun k => by exfalso; nlinarith, by simp⟩
  --> h : t ≤ 1 / 16384
  --> ⊢ (r ≤ 65535 / 1073741824 → Real.pi * (1 * bon t / t) ≤ …) ∧ (65535 / 1073741824 * 0.999 ≤ r → 1 * bon t / t ≤ 0)
  have a : r*0.9999 ≤ t := by nlinarith
  have b : t ≤ r*1.000013 := by nlinarith
  have p1 := Real.pi_gt_d6; have p2 := Real.pi_lt_d6
  --> p1 : 3.141592 < Real.pi;  p2 : Real.pi < 3.141593
  constructor
  --> ⊢ r ≤ 65535 / 1073741824 → …
  · intro _
    --> a✝ : r ≤ 65535 / 1073741824
    have : Real.pi*(1*bon t/t) = Real.pi*(0.47/bb/t+0.59683*t^2/bb^5)-Real.pi*((0.596832+5.5*bb)/bb^3) := by unfold bon bb; field_simp; /-> ⊢ 0.47 + 16384 * t * (16384 ^ 3 * t ^ 2 * 0.59683 - (16384 * 0.596832 + 5.5)) = 0.47 + 16384 ^ 4 * t ^ 3 * 0.59683 - 16384 * t * (16384 * 0.596832 + 5.5) -/ ring
    rw [this,bb]
    --> ⊢ Real.pi * (0.47 / (1 / 16384) / t + 0.59683 * t ^ 2 / (1 / 16384) ^ 5) - Real.pi * ((0.596832 + 5.5 * (1 / 16384)) / (1 / 16384) ^ 3) ≤ …
    trans 3.141593*(0.47/(1/16384)/(r*0.9999)+0.59683*(r*1.000013)^2/(1/16384)^5)-3.141592*((0.596832+5.5*(1/16384))/(1/16384)^3)
    --> ⊢ … ≤ 3.141593 * (0.47 / (1 / 16384) / (r * 0.9999) + 0.59683 * (r * 1.000013) ^ 2 / (1 / 16384) ^ 5) - 3.141592 * ((0.596832 + 5.5 * (1 / 16384)) / (1 / 16384) ^ 3)
    · gcongr
    --> ⊢ 3.141593 * (0.47 / (1 / 16384) / (r * 0.9999) + 0.59683 * (r * 1.000013) ^ 2 / (1 / 16384) ^ 5) - 3.141592 * … ≤ …
    field_simp; /-> ⊢ 16384 * (3.141593 * (0.47 + 16384 ^ 4 * r ^ 3 * 0.9999 * 0.59683 * 1.000013 ^ 2) - 16384 * r * 0.9999 * 3.141592 * (16384 * 0.596832 + 5.5)) * 65535 ^ 5 * 8 ≤ 0.9999 * 1073741824 * (65535 ^ 2 * (65535 * (1.5 * 65535 - r * 1073741824 * 13) * 8 - r * 1073741824 ^ 2 * 15) + r ^ 3 * 1073741824 ^ 4 * 15) -/ nlinarith only [r0,pow_pos r0 3]
  --> ⊢ 65535 / 1073741824 * 0.999 ≤ r → 1 * bon t / t ≤ 0
  · intro k
    --> k : 65535 / 1073741824 * 0.999 ≤ r
    refine div_nonpos_of_nonpos_of_nonneg ?_ t0.le
    --> ⊢ 1 * bon t ≤ 0
    have : t*t^2 ≤ t*(1/16384)^2 := by gcongr
    unfold bon bb; norm_num at this a k ⊢; /-> this : t * t ^ 2 ≤ t * (1 / 268435456);  a : r * (9999 / 10000) ≤ t;  k : 13093893 / 214748364800 ≤ r  ⊢ 192512 / 25 + t * (59683 / 100000 * t ^ 2 / (1 / 1180591620717411303424) - 41037051411300352 / 15625) ≤ 0 -/ nlinarith only [this,a,k,t0]
lemma atomS {a r s B V : ℝ} (a0 : 0 < a) (a1 : a ≤ 1e-14) (r0 : 0 < r) (s0 : 0 < s) (e : s^2 = r^2+a^2) (h : Bn r B) (v : r ≤ b0 → V ≤ 1/r+14) :
    3*a^2/(4*Real.pi*s^5)+B ≤ 3/2*A1 s-A2 s*r^2-4*A1 s*r+A0 s*(4/r-8-V)+1e-6 := by
  have bp := b00
  --> bp : 0 < b0
  have rs : r ≤ s := by nlinarith
  have sr : s ≤ r+1e-14 := by have : s ≤ r+a := by nlinarith
                              linarith
  rcases le_total b0 s with k|k
  --> k : b0 ≤ s
  · have := h.2 (by unfold b0 at *; /-> v : r ≤ 65535 / 1073741824 → V ≤ 1 / r + 14;  bp : 0 < 65535 / 1073741824;  k : 65535 / 1073741824 ≤ s  ⊢ 65535 / 1073741824 * 0.999 ≤ r -/ linarith)
    --> this : B ≤ 0
    have : 3*a^2/(4*Real.pi*s^5) ≤ 3*1e-14^2/(4*3*b0^5) := by gcongr; /-> ⊢ 3 ≤ Real.pi -/ exact Real.pi_gt_three.le
    simp only [Az k]; unfold b0 at this; /-> this : 3 * a ^ 2 / (4 * Real.pi * s ^ 5) ≤ 3 * 1e-14 ^ 2 / (4 * 3 * (65535 / 1073741824) ^ 5)  ⊢ 3 * a ^ 2 / (4 * Real.pi * s ^ 5) + B ≤ 3 / 2 * 0 - 0 * r ^ 2 - 4 * 0 * r + 0 * (4 / r - 8 - V) + 1e-6 -/ linarith
  --> k : s ≤ b0
  have rb := rs.trans k
  --> rb : r ≤ b0
  have k0 := sub_nonneg.2 k
  --> k0 : 0 ≤ b0 - s
  have v : 2.99/r ≤ 4/r-8-V := by grw [v rb]; unfold b0 at rb; field_simp; /-> rb : r ≤ 65535 / 1073741824  ⊢ 2.99 ≤ 4 - r * 8 - (1 + r * 14) -/ linarith
  have := A00 s0.le
  --> this : 0 ≤ A0 s
  grw [← v]
  --> ⊢ 3 * a ^ 2 / (4 * Real.pi * s ^ 5) + B ≤ 3 / 2 * A1 s - A2 s * r ^ 2 - 4 * A1 s * r + A0 s * (2.99 / r) + 1e-6
  have e0 : Real.pi*A0 s = 1/s-15/8/b0+(7*b0^2+3*(b0-s)*(b0+s))*s^2/(8*b0^5) := by rw [A0,mx,max_eq_left k0]; field_simp; /-> ⊢ (b0 - s) ^ 3 * (b0 * (b0 * 8 + s * 9) + s ^ 2 * 3) = b0 ^ 4 * (b0 * 8 - s * 15) + s ^ 3 * (b0 ^ 2 * 7 + (b0 - s) * 3 * (b0 + s)) -/ ring
  have e1 : Real.pi*A1 s = 1/(2*s^3)-(2*b0^2+3*(b0-s)*(b0+s))/(4*b0^5) := by rw [A1,mx,max_eq_left k0]; field_simp; /-> ⊢ (b0 - s) ^ 2 * 2 * (b0 * (b0 * (b0 * 2 + s * 4) + s ^ 2 * 6) + s ^ 3 * 3) = b0 ^ 5 * 4 - s ^ 3 * 2 * (b0 ^ 2 * 2 + (b0 - s) * 3 * (b0 + s)) -/ ring
  have e2 : Real.pi*(3/2*A1 s-A2 s*r^2-3*a^2/(4*Real.pi*s^5)) = -15/8/b0^3+15/8*r^2/b0^5+9/8*a^2/b0^5 := by
    rw [show a^2 = s^2-r^2 by linarith]; simp only [A1,A2,mx,max_eq_left k0]; field_simp; /-> ⊢ 3 * ((b0 - s) * (s ^ 2 * (b0 - s) * (b0 * (b0 * (2 * b0 + s * 4) + s ^ 2 * 6) + 3 * s ^ 3) - 2 * (b0 * (b0 * (b0 * (b0 + s) + s ^ 2) + s ^ 3) + s ^ 4) * r ^ 2) - 2 * b0 ^ 5 * (s ^ 2 - r ^ 2)) * 8 = 2 * s ^ 5 * 4 * (15 * (-b0 ^ 2 + r ^ 2) + (s ^ 2 - r ^ 2) * 9) -/ ring
  have i0 : 1/s-15/8/b0 ≤ Real.pi*A0 s := by rw [e0]; /-> ⊢ 1 / s - 15 / 8 / b0 ≤ 1 / s - 15 / 8 / b0 + (7 * b0 ^ 2 + 3 * (b0 - s) * (b0 + s)) * s ^ 2 / (8 * b0 ^ 5) -/ exact le_add_of_nonneg_right (by positivity)
  have i1 : Real.pi*A1 s ≤ 1/(2*s^3) := by rw [e1]; /-> ⊢ 1 / (2 * s ^ 3) - (2 * b0 ^ 2 + 3 * (b0 - s) * (b0 + s)) / (4 * b0 ^ 5) ≤ 1 / (2 * s ^ 3) -/ exact sub_le_self _ (by positivity)
  have i2 : r/s^3 ≤ 1/(r*s) := by field_simp; /-> ⊢ r ^ 2 ≤ s ^ 2 -/ nlinarith
  have i3 : 0 ≤ 9/8*a^2/b0^5 := by positivity
  have i4 : (7.10625/b0-0.99/s)/r ≤ 13/b0^2 := by
    field_simp; unfold b0 at *; nlinarith only [sq_nonneg (s-0.2733*(65535/1073741824)), mul_le_mul_of_nonneg_left sr s0.le, s0, k]
  refine le_of_mul_le_mul_left ?_ Real.pi_pos
  --> ⊢ Real.pi * (3 * a ^ 2 / (4 * Real.pi * s ^ 5) + B) ≤ Real.pi * (… + 1e-6)
  linear_combination h.1 rb+2.99/r*i0+4*r*i1+2*i2+i3+i4-e2+1e-6*Real.pi_pos.le
lemma atom {a B V : ℝ} {x : Space} (a0 : 0 < a) (a1 : a ≤ 1e-14) (r0 : 0 < ‖x‖) (h : Bn ‖x‖ B) (v : ‖x‖ ≤ b0 → V ≤ 1/‖x‖+14) (u ξ) :
    (spike a ‖x‖+B)*u^2 ≤ pa a x*‖ξ‖^2/2+u*fderiv ℝ (pa a) x ξ/2+Ld (sa a) x u ξ+La a x u ξ+(1e-6-pa a x*V)*u^2 := by
  have := atomS (s := √(‖x‖^2+a^2)) a0 a1 r0 (by positivity) (Real.sq_sqrt (by positivity)) h v
  --> this : 3 * a ^ 2 / (4 * Real.pi * √(‖x‖ ^ 2 + a ^ 2) ^ 5) + B ≤ 3 / 2 * A1 √(‖x‖ ^ 2 + a ^ 2) - A2 √(‖x‖ ^ 2 + a ^ 2) * ‖x‖ ^ 2 - 4 * A1 √(‖x‖ ^ 2 + a ^ 2) * ‖x‖ + A0 √(‖x‖ ^ 2 + a ^ 2) * (4 / ‖x‖ - 8 - V) + 1e-6
  have d : dvg (sa a) x = _ := rad_dv (f := fun v => A1 √(v+a^2)/2) (pa_c a0).2 ((A_d (by positivity)).2.div_const 2)
  --> d : dvg (sa a) x = 3 * (A1 √(‖x‖ ^ 2 + a ^ 2) / 2) + 2 * (-A2 √(‖x‖ ^ 2 + a ^ 2) / 2) * ‖x‖ ^ 2
  have n : ‖sa a x‖ = A1 √(‖x‖^2+a^2)/2*‖x‖ := norm_smul_of_nonneg (div_nonneg (A10 (Real.sqrt_nonneg _)) zero_le_two) _
  rw [pa_d a0,Ld,La,d,n,pa,spike]; linear_combination u^2*this
end
section
open Numerics
def ax : Space := !₂[-0.097/lb,1.625/lb,-1.259/lb]
def ax1 : Space := !₂[1.625/la,0.097/la,0]
def ax2 : Space := !₂[0.122123/(la*lb),-2.045875/(la*lb),-2.650034/(la*lb)]
lemma in3 (a b : Space) : ⟪a,b⟫ = a 0*b 0+a 1*b 1+a 2*b 2 := by simp [PiLp.inner_apply,Fin.sum_univ_three,mul_comm]
lemma ns2 (a : Space) : ‖a‖^2 = ⟪a,a⟫ := (real_inner_self_eq_norm_sq a).symm
lemma axx : ⟪ax,ax⟫ = 1 := by have := lb0; rw [in3]; simp [ax]; field_simp; /-> this : 0 < lb  ⊢ 97e-3 ^ 2 + 1.625 ^ 2 + 1.259 ^ 2 = lb ^ 2 -/ linarith [lb2]
lemma axn : ‖ax‖ = 1 := by rw [norm_eq_sqrt_real_inner,axx]; /-> ⊢ √1 = 1 -/ simp
lemma ax1x : ⟪ax1,ax⟫ = 0 := by simp [in3,ax,ax1]; /-> ⊢ 1.625 / la * (-97e-3 / lb) + 97e-3 / la * (1.625 / lb) = 0 -/ ring
lemma ax2x : ⟪ax2,ax⟫ = 0 := by simp [in3,ax,ax2]; ring
lemma frame (a b : Space) : ⟪a,b⟫ = ⟪ax1,a⟫*⟪ax1,b⟫+⟪ax2,a⟫*⟪ax2,b⟫+⟪ax,a⟫*⟪ax,b⟫ := by
  have := lb0; have := la0
  --> this✝ : 0 < lb;  this : 0 < la
  simp [in3,ax,ax1,ax2]; field_simp; simp only [la2,lb2]; ring
def DD (x : Space) := 1-2*be*⟪ax,x⟫+be^2*‖x‖^2
def ze (x : Space) := 1-2*be*⟪ax,x⟫
def Dc (x : Space) := max (DD x) (‖x‖^2/25)
def uu (x : Space) := ‖x‖^2/Dc x
def ww (x : Space) := (⟪ax,x⟫-be*‖x‖^2)/DD x
def XX (x : Space) := ze x•x+(be*‖x‖^2)•ax
def ZZ (x : Space) := (1-be^2*‖x‖^2)•ax-(2*be*(1-be*⟪ax,x⟫))•x
def mob (x : Space) := (DD x)⁻¹•(x-(be*‖x‖^2)•ax)
def et (x : Space) := (√(DD x))⁻¹
macro "inn" : tactic => `(tactic| simp only [ns2,inner_add_left,inner_add_right,inner_sub_left,inner_sub_right,real_inner_smul_left,real_inner_smul_right,axx,fun x : Space => real_inner_comm ax x])
variable {x y : Space}
lemma Dc0 (x) : 0 < Dc x := by
  by_cases h : x = 0
  --> h : x = 0
  · simp [h,Dc,DD]
  --> h : ¬x = 0
  · exact lt_max_of_lt_right (by positivity)
@[fun_prop] lemma DD_c : Continuous DD := by unfold DD; fun_prop
@[fun_prop] lemma uu_c : Continuous uu := .div (by fun_prop) (by unfold Dc; fun_prop) fun x => (Dc0 x).ne'
lemma ins (h : uu x < 20) : 0 < DD x ∧ uu x = ‖x‖^2/DD x := by
  have a := Dc0 x
  --> a : 0 < Dc x
  rw [uu,div_lt_iff₀ a] at h
  --> h : ‖x‖ ^ 2 < 20 * Dc x
  have : Dc x = DD x := (max_choice _ _).resolve_right fun (e : Dc x = _) => by linarith
  exact ⟨this ▸ a, by rw [uu,this]⟩
lemma uu_e (h : uu x < 20) : uu =ᶠ[𝓝 x] fun x => ‖x‖^2/DD x := (uu_c.continuousAt.eventually_lt_const h).mono fun _ h => (ins h).2
lemma DDb (x) : (1-be*‖x‖)^2 ≤ DD x ∧ DD x ≤ (1+be*‖x‖)^2 := by
  have := abs_le.1 (abs_real_inner_le_norm ax x); rw [axn] at this
  --> this : -(1 * ‖x‖) ≤ ⟪ax, x⟫ ∧ ⟪ax, x⟫ ≤ 1 * ‖x‖
  unfold DD be; /-> ⊢ (1 - 0.205 * ‖x‖) ^ 2 ≤ 1 - 2 * 0.205 * ⟪ax, x⟫ + 0.205 ^ 2 * ‖x‖ ^ 2 ∧ 1 - 2 * 0.205 * ⟪ax, x⟫ + 0.205 ^ 2 * ‖x‖ ^ 2 ≤ (1 + 0.205 * ‖x‖) ^ 2 -/ constructor <;> linarith [this.1,this.2]
lemma mobd (h : 0 < DD x) (k : 0 < DD y) : ‖mob x-mob y‖^2 = ‖x-y‖^2/(DD x*DD y) := by
  unfold mob; inn; rw [real_inner_comm x y]; field_simp; unfold DD; inn; ring
@[simp] lemma DD0 : DD 0 = 1 := by simp [DD]
@[simp] lemma mob0 : mob 0 = 0 := by simp [mob]
lemma mobn (h : 0 < DD x) : ‖mob x‖^2 = ‖x‖^2/DD x := by simpa using mobd h (y := 0) (by simp)
lemma mobu (h : uu x < 20) : ‖mob x‖^2 = uu x := by rw [mobn (ins h).1,(ins h).2]
lemma mobw (x) : ⟪ax,mob x⟫ = ww x := by unfold mob ww; inn; /-> ⊢ (DD x)⁻¹ * (⟪ax, x⟫ - be * ⟪x, x⟫ * 1) = (⟪ax, x⟫ - be * ⟪x, x⟫) / DD x -/ ring
lemma et0 (h : 0 < DD x) : 0 < et x := by unfold et; /-> ⊢ 0 < (√(DD x))⁻¹ -/ positivity
lemma et2 (h : 0 < DD x) : et x^2 = (DD x)⁻¹ := by rw [et,inv_pow,Real.sq_sqrt h.le]
lemma mobe (h : 0 < DD x) (k : 0 < DD y) : ‖mob x-mob y‖ = et x*et y*‖x-y‖ := by
  have := et0 h; have := et0 k
  --> this✝ : 0 < et x;  this : 0 < et y
  rw [← sq_eq_sq₀ (by positivity) (by positivity),mobd h k,mul_pow,mul_pow,et2 h,et2 k]; /-> ⊢ ‖x - y‖ ^ 2 / (DD x * DD y) = (DD x)⁻¹ * (DD y)⁻¹ * ‖x - y‖ ^ 2 -/ ring
lemma Xid (h : 0 < DD x) (k : 0 < DD y) : ⟪x-y,XX x⟫ = (ze x*‖x-y‖^2+(‖mob x‖^2-‖mob y‖^2)/(et x^2*et y^2))/2 := by
  rw [mobn h,mobn k,et2 h,et2 k]; field_simp; unfold XX ze DD; inn; rw [real_inner_comm x y]; /-> ⊢ ((1 - 2 * be * ⟪ax, x⟫) * ⟪x, x⟫ - (1 - 2 * be * ⟪ax, x⟫) * ⟪x, y⟫ + (be * ⟪x, x⟫ * ⟪ax, x⟫ - be * ⟪x, x⟫ * ⟪ax, y⟫)) * 2 = (1 - 2 * be * ⟪ax, x⟫) * (⟪x, x⟫ - ⟪x, y⟫ - (⟪x, y⟫ - ⟪y, y⟫)) + (⟪x, x⟫ * (1 - 2 * be * ⟪ax, y⟫ + be ^ 2 * ⟪y, y⟫) - (1 - 2 * be * ⟪ax, x⟫ + be ^ 2 * ⟪x, x⟫) * ⟪y, y⟫) -/ ring
lemma rels (h : uu x < 20) (v : Space) : EE ‖mob x‖ (ww x) = et x^2 ∧ kk ‖mob x‖ = ze x*et x^2 ∧ 1+be*ww x = (1-be*⟪ax,x⟫)*et x^2 ∧
    ⟪XX x,XX x⟫ = uu x/(et x^2)^2 ∧ ⟪XX x,ZZ x⟫ = ww x/(et x^2)^2 ∧ ⟪ZZ x,ZZ x⟫ = 1/(et x^2)^2 ∧ ⟪ax,v⟫ = et x^2*(be*(1+ze x)*⟪XX x,v⟫+ze x*⟪ZZ x,v⟫) := by
  obtain ⟨d,e⟩ := ins h
  --> d : 0 < DD x;  e : uu x = ‖x‖ ^ 2 / DD x
  simp only [EE,kk,mobn d,e,et2 d,ww]
  --> ⊢ 1 + 2 * be * ((⟪ax, x⟫ - be * ‖x‖ ^ 2) / DD x) + be ^ 2 * (‖x‖ ^ 2 / DD x) = (DD x)⁻¹ ∧ 1 - be ^ 2 * (‖x‖ ^ 2 / DD x) = ze x * (DD x)⁻¹ ∧ 1 + be * ((⟪ax, x⟫ - be * ‖x‖ ^ 2) / DD x) = (1 - be * ⟪ax, x⟫) * (DD x)⁻¹ ∧ ⟪XX x, XX x⟫ = ‖x‖ ^ 2 / DD x / (DD x)⁻¹ ^ 2 ∧ ⟪XX x, ZZ x⟫ = (⟪ax, x⟫ - be * ‖x‖ ^ 2) / DD x / (DD x)⁻¹ ^ 2 ∧ ⟪ZZ x, ZZ x⟫ = 1 / (DD x)⁻¹ ^ 2 ∧ ⟪ax, v⟫ = (DD x)⁻¹ * …
  refine ⟨?_,?_,?_,?_,?_,?_,?_⟩ <;> field_simp <;> simp only [XX,ZZ,ze,DD] <;> inn <;> ring
lemma l_z (x v : Space) : HasDerivAt (fun s : ℝ => ⟪ax,x+s•v⟫) ⟪ax,v⟫ 0 := by simpa using (hasDerivAt_const (0:ℝ) ax).inner ℝ (l_id x v)
lemma l_ze (x v : Space) : HasDerivAt (fun s : ℝ => ze (x+s•v)) (-(2*be*⟪ax,v⟫)) 0 := ((l_z x v).const_mul _).const_sub _
lemma l_D (x v : Space) : HasDerivAt (fun s : ℝ => DD (x+s•v)) (-(2*be*⟪ax,v⟫)+be^2*(2*⟪x,v⟫)) 0 := (l_ze x v).add ((l_sq x v).const_mul _)
lemma l_u (h : uu x < 20) (v) : HasDerivAt (fun s : ℝ => uu (x+s•v)) (2*(et x^2)^2*⟪XX x,v⟫) 0 := by
  have d := (ins h).1
  --> d : 0 < DD x
  refine (((l_sq x v).fun_div (l_D x v) (by simpa using d.ne')).congr_of_eventuallyEq ((uu_e h).comp_tendsto (show Tendsto (fun s : ℝ => x+s•v) (𝓝 0) (𝓝 x) by simpa using (l_id x v).continuousAt.tendsto))).congr_deriv ?_
  --> ⊢ (2 * ⟪x, v⟫ * DD (x + 0 • v) - ‖x + 0 • v‖ ^ 2 * (-(2 * be * ⟪ax, v⟫) + be ^ 2 * (2 * ⟪x, v⟫))) / DD (x + 0 • v) ^ 2 = 2 * (et x ^ 2) ^ 2 * ⟪XX x, v⟫
  simp only [zero_smul,add_zero,et2 d]; field_simp; unfold XX ze DD; inn; /-> ⊢ ⟪x, v⟫ * (1 - 2 * be * ⟪ax, x⟫ + be ^ 2 * ⟪x, x⟫) - ⟪x, x⟫ * be * (-⟪ax, v⟫ + ⟪x, v⟫ * be) = (1 - 2 * be * ⟪ax, x⟫) * ⟪x, v⟫ + be * ⟪x, x⟫ * ⟪ax, v⟫ -/ ring
lemma l_w (h : uu x < 20) (v) : HasDerivAt (fun s : ℝ => ww (x+s•v)) ((et x^2)^2*⟪ZZ x,v⟫) 0 := by
  have d := (ins h).1
  --> d : 0 < DD x
  refine (((l_z x v).fun_sub ((l_sq x v).const_mul be)).fun_div (l_D x v) (by simpa using d.ne')).congr_deriv ?_
  --> ⊢ ((⟪ax, v⟫ - be * (2 * ⟪x, v⟫)) * DD (x + 0 • v) - (⟪ax, x + 0 • v⟫ - be * ‖x + 0 • v‖ ^ 2) * (-(2 * be * ⟪ax, v⟫) + be ^ 2 * (2 * ⟪x, v⟫))) / DD (x + 0 • v) ^ 2 = (et x ^ 2) ^ 2 * ⟪ZZ x, v⟫
  simp only [zero_smul,add_zero,et2 d]; field_simp; unfold ZZ DD; inn; /-> ⊢ (⟪ax, v⟫ - be * 2 * ⟪x, v⟫) * (1 - 2 * be * ⟪ax, x⟫ + be ^ 2 * ⟪x, x⟫) - be * 2 * (⟪ax, x⟫ - be * ⟪x, x⟫) * (-⟪ax, v⟫ + be * ⟪x, v⟫) = (1 - be ^ 2 * ⟪x, x⟫) * ⟪ax, v⟫ - 2 * be * (1 - be * ⟪ax, x⟫) * ⟪x, v⟫ -/ ring
lemma l_X (x v : Space) : HasDerivAt (fun s : ℝ => ⟪XX (x+s•v),v⟫) (ze x*‖v‖^2) 0 := by
  refine ((((l_ze x v).fun_smul (l_id x v)).fun_add (((l_sq x v).const_mul be).smul_const ax)).inner ℝ (hasDerivAt_const _ v)).congr_deriv ?_
  --> ⊢ ⟪ze (x + 0 • v) • (x + 0 • v) + (be * ‖x + 0 • v‖ ^ 2) • ax, 0⟫ + ⟪ze (x + 0 • v) • v + -(2 * be * ⟪ax, v⟫) • (x + 0 • v) + (be * (2 * ⟪x, v⟫)) • ax, v⟫ = ze x * ‖v‖ ^ 2
  simp only [zero_smul,add_zero,inner_zero_right]; inn; /-> ⊢ 0 + (ze x * ⟪v, v⟫ + -(2 * be * ⟪ax, v⟫) * ⟪x, v⟫ + be * (2 * ⟪x, v⟫) * ⟪ax, v⟫) = ze x * ⟪v, v⟫ -/ ring
lemma l_Z (x v : Space) : HasDerivAt (fun s : ℝ => ⟪ZZ (x+s•v),v⟫) (-2*be*(1-be*⟪ax,x⟫)*‖v‖^2) 0 := by
  refine ((((((l_sq x v).const_mul (be^2)).const_sub 1).smul_const ax).fun_sub (((((l_z x v).const_mul be).const_sub 1).const_mul (2*be)).fun_smul (l_id x v))).inner ℝ (hasDerivAt_const _ v)).congr_deriv ?_
  --> ⊢ ⟪(1 - be ^ 2 * ‖x + 0 • v‖ ^ 2) • ax - (2 * be * (1 - be * ⟪ax, x + 0 • v⟫)) • (x + 0 • v), 0⟫ + ⟪-(be ^ 2 * (2 * ⟪x, v⟫)) • ax - ((2 * be * (1 - be * ⟪ax, x + 0 • v⟫)) • v + (2 * be * -(be * ⟪ax, v⟫)) • (x + 0 • v)), v⟫ = -2 * be * (1 - be * ⟪ax, x⟫) * ‖v‖ ^ 2
  simp only [zero_smul,add_zero,inner_zero_right]; inn; /-> ⊢ 0 + (-(be ^ 2 * (2 * ⟪x, v⟫)) * ⟪ax, v⟫ - (2 * be * (1 - be * ⟪ax, x⟫) * ⟪v, v⟫ + 2 * be * -(be * ⟪ax, v⟫) * ⟪x, v⟫)) = -2 * be * (1 - be * ⟪ax, x⟫) * ⟪v, v⟫ -/ ring
lemma HasDerivAt.sp {f : ℝ → ℝ} {d s} (h : HasDerivAt f d s) (a n) : HasDerivAt (fun x => Sp a (n+2) (f x)) (-(n+2)*Sp a (n+1) (f s)*d) s := by
  refine (HasDerivAt.fun_sum fun j _ => ((h.const_sub _).mx' n).const_mul _).congr_deriv ?_
  --> ⊢ ∑ i ∈ range KK, co a i * ((↑n + 2) * mx (n + 1) (tk (i + 1) ^ 2 - f s) * -d) = -(↑n + 2) * Sp a (n + 1) (f s) * d
  rw [Sp,mul_sum,sum_mul]; /-> ⊢ … = ∑ i ∈ range KK, -(↑n + 2) * (co a i * max (tk (i + 1) ^ 2 - f s) 0 ^ (n + 1)) * d -/ exact sum_congr rfl fun _ _ => by rw [mx]; /-> x✝ : x✝¹ ∈ range KK  ⊢ co a x✝¹ * ((↑n + 2) * max (tk (x✝¹ + 1) ^ 2 - f s) 0 ^ (n + 1) * -d) = -(↑n + 2) * (co a x✝¹ * max (tk (x✝¹ + 1) ^ 2 - f s) 0 ^ (n + 1)) * d -/ ring
lemma HasDerivAt.an' {f g : ℝ → ℝ} {d e s} (h : HasDerivAt f d s) (k : HasDerivAt g e s) (a L) : HasDerivAt (fun x => An a 5 L (f x) (g x)) (-5*An a 4 L (f s) (g s)*d+Ad a 5 L (f s) (g s)*e) s := by
  refine (HasDerivAt.fun_sum fun l _ => (h.sp _ 3).fun_mul (k.fun_pow l)).congr_deriv ?_
  --> ⊢ ∑ i ∈ range L, (-(↑3 + 2) * Sp (a + i) (3 + 1) (f s) * d * g s ^ i + Sp (a + i) (3 + 2) (f s) * (↑i * g s ^ (i - 1) * e)) = -5 * An a 4 L (f s) (g s) * d + Ad a 5 L (f s) (g s) * e
  rw [An,Ad,mul_sum,sum_mul,sum_mul,← sum_add_distrib]; /-> ⊢ … = ∑ x ∈ range L, (-5 * (Sp (a + x) 4 (f s) * g s ^ x) * d + Sp (a + x) 5 (f s) * (↑x * g s ^ (x - 1)) * e) -/ exact sum_congr rfl fun _ _ => by push_cast; /-> x✝ : x✝¹ ∈ range L  ⊢ -(3 + 2) * Sp (a + x✝¹) 4 (f s) * d * g s ^ x✝¹ + Sp (a + x✝¹) 5 (f s) * (↑x✝¹ * g s ^ (x✝¹ - 1) * e) = -5 * (Sp (a + x✝¹) 4 (f s) * g s ^ x✝¹) * d + Sp (a + x✝¹) 5 (f s) * (↑x✝¹ * g s ^ (x✝¹ - 1)) * e -/ ring
lemma Sp_c (a n) : ContDiff ℝ 1 (Sp a (n+2)) := ContDiff.sum fun _ _ => contDiff_const.mul ((mx_c n).comp (by fun_prop))
@[fun_prop] lemma Sp5 (a) : ContDiff ℝ 1 (Sp a 5) := Sp_c a 3
@[fun_prop] lemma Sp4 (a) : ContDiff ℝ 1 (Sp a 4) := Sp_c a 2
@[fun_prop] lemma cin : ContDiff ℝ 1 fun x : Space => ⟪ax,x⟫ := contDiff_const.inner ℝ contDiff_id
@[fun_prop] lemma ze_c : ContDiff ℝ 1 ze := by unfold ze; /-> ⊢ ContDiff ℝ 1 fun x => 1 - 2 * be * ⟪ax, x⟫ -/ fun_prop
lemma nsc : ContDiff ℝ 1 fun x : Space => ‖x‖^2 := contDiff_norm_sq ℝ
@[fun_prop] lemma XX_c : ContDiff ℝ 1 XX := (ze_c.smul contDiff_id).add ((contDiff_const.mul nsc).smul contDiff_const)
@[fun_prop] lemma ZZ_c : ContDiff ℝ 1 ZZ := ((contDiff_const.sub (contDiff_const.mul nsc)).smul contDiff_const).sub (by fun_prop)
def GG (x : Space) := Sp 0 5 (uu x)•XX x
def pc (x : Space) := Sp 1 4 (uu x)-Sp 0 5 (uu x)*ze x/2
def qc (x : Space) := 2.5*(Sp 0 5 (uu x)*ze x)-10*(uu x*Sp 0 4 (uu x))+Sp 1 4 (uu x)
def si (x : Space) := An 2 5 8 (uu x) (ww x)•XX x+An 10 5 7 (uu x) (ww x)•ZZ x
structure Nice {V : Type} [NormedAddCommGroup V] [NormedSpace ℝ V] (f : Space → V) : Prop where
  d : ContDiff ℝ 1 f
  s : HasCompactSupport f
  z : ∀ {x}, TT^2 ≤ uu x → f x = 0
  dz : ∀ {x}, TT^2 < uu x → fderiv ℝ f x = 0
lemma ldi {f : Space → Space} (h : ContDiff ℝ 1 f) (x v) : HasDerivAt (fun s : ℝ => ⟪f (x+s•v),v⟫) ⟪fderiv ℝ f x v,v⟫ 0 := by
  simpa using (ld h x v).inner ℝ (hasDerivAt_const _ v)
def Ker (x y : Space) := et x*et y*Kw (uu x) (uu y) ⟪mob x,mob y⟫
lemma Ker_s (x y) : Ker x y = Ker y x := by simp only [Ker,Kw,Kf,real_inner_comm (mob x),mul_comm]
def UU (x : Space) := c0*(et x*Sp 18 3 (uu x))-Ker x x/2+mu
lemma psd1 {ι : Type} [Fintype ι] (f : Fin 15 → ι → ℝ) (c : Fin 15 → ℝ) : 0 ≤ ∑ i, ∑ j, c i*c j*∑ k, f i k*f j k := by
  have : 0 ≤ ∑ k, (∑ i, c i*f i k)*(∑ i, c i*f i k) := sum_nonneg fun _ _ => mul_self_nonneg _
  refine this.trans_eq ?_
  --> ⊢ ∑ k, (∑ i, c i * f i k) * ∑ i, c i * f i k = ∑ i, ∑ j, c i * c j * ∑ k, f i k * f j k
  simp only [sum_mul_sum]; rw [sum_comm]; refine sum_congr rfl fun i _ => ?_
  --> i : Fin 15;  x✝ : i ∈ univ
  --> ⊢ ∑ x, ∑ j, c i * f i x * (c j * f j x) = ∑ j, c i * c j * ∑ k, f i k * f j k
  rw [sum_comm]; refine sum_congr rfl fun j _ => ?_
  --> j : Fin 15;  x✝ : j ∈ univ  ⊢ ∑ x, c i * f i x * (c j * f j x) = c i * c j * ∑ k, f i k * f j k
  rw [mul_sum]; /-> ⊢ ∑ x, c i * f i x * (c j * f j x) = ∑ i_1, c i * c j * (f i i_1 * f j i_1) -/ exact sum_congr rfl fun _ _ => by ring
variable (F : Facts)
include F
lemma T16 : TT^2 < 16 := by nlinarith [T1' F,T4 F]
lemma in20 (h : uu x ≤ TT^2) : uu x < 20 := by linarith [T16 F]
lemma inT (h : uu x ≤ TT^2) : ‖mob x‖ ≤ TT := le_of_sq_le_sq (by rwa [mobu (in20 F h)]) (by linarith [T1' F])
lemma nice {V : Type} [NormedAddCommGroup V] [NormedSpace ℝ V] {f : Space → V} (c : ∀ x, ContDiffAt ℝ 1 uu x → ContDiffAt ℝ 1 ww x → ContDiffAt ℝ 1 f x) (z : ∀ x, TT^2 ≤ uu x → f x = 0) : Nice f := by
  have e {x} (h : TT^2 < uu x) : f =ᶠ[𝓝 x] fun _ => 0 := (uu_c.continuousAt.eventually_const_lt h).mono fun y h => z y h.le
  --> e : ∀ {x : Space}, TT ^ 2 < uu x → f =ᶠ[𝓝 x] fun x => 0
  refine ⟨contDiff_iff_contDiffAt.2 fun x => ?_, .intro (isCompact_closedBall 0 30) fun x h => z x ?_, z _, fun h => by rw [(e h).fderiv_eq]; /-> x✝ : Space;  h : TT ^ 2 < uu x✝  ⊢ fderiv ℝ (fun x => 0) x✝ = 0 -/ simp⟩
  --> x : Space  ⊢ ContDiffAt ℝ 1 f x
  · rcases le_or_gt (uu x) (TT^2) with h|h
    --> h : uu x ≤ TT ^ 2
    · have h := in20 F h
      --> h : uu x < 20
      have d : ContDiffAt ℝ 1 DD x := (ze_c.add (contDiff_const.mul nsc)).contDiffAt
      exact c x ((nsc.contDiffAt.div d (ins h).1.ne').congr_of_eventuallyEq (uu_e h)) ((cin.sub (contDiff_const.mul nsc)).contDiffAt.div d (ins h).1.ne')
    --> h : TT ^ 2 < uu x
    · exact contDiffAt_const.congr_of_eventuallyEq (e h)
  --> x : Space;  h : x ∉ Metric.closedBall 0 30  ⊢ TT ^ 2 ≤ uu x
  · refine (T16 F).le.trans ?_
    --> ⊢ 16 ≤ uu x
    rw [mem_closedBall_zero_iff,not_le] at h
    --> h : 30 < ‖x‖
    have := (DDb x).2; unfold be at this
    --> this : DD x ≤ (1 + 0.205 * ‖x‖) ^ 2
    have : Dc x ≤ ‖x‖^2/16 := max_le (by nlinarith) (by nlinarith)
    rw [uu,le_div_iff₀ (Dc0 x)]; /-> ⊢ 16 * Dc x ≤ ‖x‖ ^ 2 -/ linarith
lemma nG : Nice GG := nice F (fun x a b => by unfold GG; fun_prop) fun x h => by simp [GG,Sp0 F h]
lemma nP : Nice pc := nice F (fun x a b => by unfold pc; fun_prop) fun x h => by simp [pc,Sp0 F h]
lemma nQ : Nice qc := nice F (fun x a b => by unfold qc; fun_prop) fun x h => by simp [qc,Sp0 F h]
lemma nS : Nice si := nice F (fun x a b => by unfold si An; fun_prop) fun x h => by simp [si,An,Sp0 F h]
lemma dG (h : uu x < 20) (v) : ⟪fderiv ℝ GG x v,v⟫ = -10*Sp 0 4 (uu x)*(et x^2)^2*(⟪XX x,v⟫*⟪XX x,v⟫)+Sp 0 5 (uu x)*ze x*‖v‖^2 := by
  have := ldi (nG F).d x v
  --> this : HasDerivAt (fun s => ⟪GG (x + s • v), v⟫) ⟪(fderiv ℝ GG x) v, v⟫ 0
  simp only [GG,real_inner_smul_left] at this
  --> this : HasDerivAt (fun s => Sp 0 5 (uu (x + s • v)) * ⟪XX (x + s • v), v⟫) ⟪(fderiv ℝ GG x) v, v⟫ 0
  rw [this.unique (((l_u h v).sp 0 3).fun_mul (l_X x v))]; simp only [zero_smul,add_zero]; push_cast; /-> ⊢ -(3 + 2) * Sp 0 4 (uu x) * (2 * (et x ^ 2) ^ 2 * ⟪XX x, v⟫) * ⟪XX x, v⟫ + Sp 0 5 (uu x) * (ze x * ‖v‖ ^ 2) = … -/ ring
lemma qe (x) : qc x = dvg GG x+pc x := by
  rcases le_or_gt (uu x) (TT^2) with h|h
  --> h : uu x ≤ TT ^ 2
  · have h := in20 F h; have := et0 (ins h).1
    --> h : uu x < 20;  this : 0 < et x
    simp only [dvg,dG F h,sum_add_distrib,← mul_sum,pars,rels h 0,ee_n,qc,pc,Fin.sum_const,nsmul_eq_mul]; field_simp; push_cast; /-> ⊢ (2.5 * Sp 0 5 (uu x) * ze x - 10 * uu x * Sp 0 4 (uu x) + Sp 1 4 (uu x)) * 2 = (-(10 * uu x * Sp 0 4 (uu x)) + Sp 0 5 (uu x) * ze x * 3) * 2 + (Sp 1 4 (uu x) * 2 - Sp 0 5 (uu x) * ze x) -/ ring
  --> h : TT ^ 2 < uu x
  · simp [dvg,(nG F).dz h,(nP F).z h.le,(nQ F).z h.le]
lemma dS (h : uu x < 20) : et x^2*dvg si x = dv (ww x) (et x^2) ‖mob x‖ (An 2 5 8 (uu x) (ww x)) (An 10 5 7 (uu x) (ww x)) (-5*An 2 4 8 (uu x) (ww x)) (Ad 2 5 8 (uu x) (ww x)) (-5*An 10 4 7 (uu x) (ww x)) (Ad 10 5 7 (uu x) (ww x)) := by
  have a := ldi (nS F).d x
  --> a : ∀ (v : Space), HasDerivAt (fun s => ⟪si (x + s • v), v⟫) ⟪(fderiv ℝ si x) v, v⟫ 0
  simp only [si,real_inner_smul_left,inner_add_left] at a
  --> a : ∀ (v : Space), HasDerivAt (fun s => An 2 5 8 (uu (x + s • v)) (ww (x + s • v)) * ⟪XX (x + s • v), v⟫ + An 10 5 7 (uu (x + s • v)) (ww (x + s • v)) * ⟪ZZ (x + s • v), v⟫) ⟪(fderiv ℝ si x) v, v⟫ 0
  have b (v) := (a v).unique ((((l_u h v).an' (l_w h v) 2 8).fun_mul (l_X x v)).fun_add (((l_u h v).an' (l_w h v) 10 7).fun_mul (l_Z x v)))
  have := et0 (ins h).1
  --> this : 0 < et x
  simp only [dvg,b,zero_smul,add_zero,ee_n,add_mul,mul_assoc,sum_add_distrib,← mul_sum,pars,real_inner_comm (XX x) (ZZ x)]
  --> ⊢ et x ^ 2 * (-5 * (An 2 4 8 (uu x) (ww x) * (2 * ((et x ^ 2) ^ 2 * ⟪XX x, XX x⟫))) + Ad 2 5 8 (uu x) (ww x) * ((et x ^ 2) ^ 2 * ⟪XX x, ZZ x⟫) + An 2 5 8 (uu x) (ww x) * (ze x * ∑ i, 1 ^ 2) + (-5 * (An 10 4 7 (uu x) (ww x) * (2 * ((et x ^ 2) ^ 2 * ⟪XX x, ZZ x⟫))) + Ad 10 5 7 (uu x) (ww x) * ((et x ^ 2) ^ 2 * ⟪ZZ x, ZZ x⟫) + An 10 5 7 (uu x) (ww x) * (-2 * (be * ((1 - be * ⟪ax, x⟫) * ∑ i, 1 ^ 2))))) = …
  simp only [dv,mobu h,rels h 0,Fin.sum_const,nsmul_eq_mul]; field_simp; push_cast; ring
lemma dQ (h : uu x < 20) (v) : fderiv ℝ qc x v/4+⟪si x,v⟫ = B1 ‖mob x‖ (et x^2) (Sp 0 5 (uu x)) (-5*Sp 0 4 (uu x)) (20*Sp 0 3 (uu x)) (-4*Sp 1 3 (uu x)) (An 2 5 8 (uu x) (ww x))*⟪XX x,v⟫+B2 ‖mob x‖ (Sp 0 5 (uu x)) (An 10 5 7 (uu x) (ww x))*⟪ZZ x,v⟫ := by
  have u := l_u h v
  --> u : HasDerivAt (fun s => uu (x + s • v)) (2 * (et x ^ 2) ^ 2 * ⟪XX x, v⟫) 0
  rw [(ld (nQ F).d x v).unique (((((u.sp 0 3).fun_mul (l_ze x v)).const_mul 2.5).fun_sub ((u.fun_mul (u.sp 0 2)).const_mul 10)).fun_add (u.sp 1 2))]
  simp only [zero_smul,add_zero,si,real_inner_smul_left,inner_add_left,B1,B2,rels h v,mobu h]; push_cast; ring
lemma pc0 (x) : 0 ≤ pc x+ep := by
  rcases le_total (TT^2) (uu x) with h|h
  --> h : TT ^ 2 ≤ uu x
  · rw [(nP F).z h]; /-> ⊢ 0 ≤ 0 + ep -/ linarith [ep0]
  --> h : uu x ≤ TT ^ 2
  have k := in20 F h
  --> k : uu x < 20
  obtain ⟨a,b⟩ := signs F (norm_nonneg _) (inT F h)
  --> a : 0 ≤ Sp 0 5 (‖mob x‖ ^ 2)
  --> b : 0 ≤ (1 - be * ‖mob x‖) * (Sp 1 4 (‖mob x‖ ^ 2) + ep) - (1 + be * ‖mob x‖) * Sp 0 5 (‖mob x‖ ^ 2) / 2
  rw [mobu k] at a b
  --> a : 0 ≤ Sp 0 5 (uu x)
  --> b : 0 ≤ (1 - be * ‖mob x‖) * (Sp 1 4 (uu x) + ep) - (1 + be * ‖mob x‖) * Sp 0 5 (uu x) / 2
  obtain ⟨r1,r2,-⟩ := rels k 0
  --> r1 : EE ‖mob x‖ (ww x) = et x ^ 2;  r2 : kk ‖mob x‖ = ze x * et x ^ 2
  have w := neg_le_of_abs_le (abs_real_inner_le_norm ax (mob x)); rw [mobw,axn] at w
  --> w : -(1 * ‖mob x‖) ≤ ww x
  have p : 0 < 1-be*‖mob x‖ := by unfold be; /-> ⊢ 0 < 1 - 0.205 * ‖mob x‖ -/ linarith [inT F h,T4 F]
  have e : (1-be*‖mob x‖)^2 ≤ et x^2 := by rw [← r1,EE,be]; /-> ⊢ (1 - 0.205 * ‖mob x‖) ^ 2 ≤ 1 + 2 * 0.205 * ww x + 0.205 ^ 2 * ‖mob x‖ ^ 2 -/ linarith
  have q : 0 ≤ 1+be*‖mob x‖ := by unfold be; /-> ⊢ 0 ≤ 1 + 0.205 * ‖mob x‖ -/ positivity
  have : ze x*(1-be*‖mob x‖) ≤ 1+be*‖mob x‖ := le_of_mul_le_mul_left (by unfold kk at r2; linear_combination mul_le_mul_of_nonneg_left e q-(1-be*‖mob x‖)*r2) (pow_pos (et0 (ins k).1) 2)
  exact nonneg_of_mul_nonneg_right (by unfold pc; linarith [mul_le_mul_of_nonneg_left this a]) p
lemma Ker0 (h : TT^2 ≤ uu y) (x) : Ker x y = 0 := by simp [Ker,Kw,Kf,Sp0 F h]
lemma pin (h : uu x ≤ uu y) (k : uu y ≤ TT^2) : ‖x-y‖^3*Ker x y ≤ (pc x+pc y+2*ep)*‖x-y‖^2+⟪x-y,GG x-GG y⟫ := by
  have a := in20 F (h.trans k); have b := in20 F k
  --> a : uu x < 20;  b : uu y < 20
  have c := (ins a).1; have d := (ins b).1
  --> c : 0 < DD x;  d : 0 < DD y
  have := pairD F (d := ‖mob x-mob y‖) (norm_nonneg (mob x)) (le_of_sq_le_sq (by rwa [mobu a,mobu b]) (norm_nonneg _)) (inT F k) ⟨by rw [norm_sub_rev]; exact norm_sub_norm_le _ _, by linarith [norm_sub_le (mob x) (mob y)]⟩
  --> this : ‖mob x - mob y‖ ^ 3 * Kw (‖mob x‖ ^ 2) (‖mob y‖ ^ 2) ((‖mob x‖ ^ 2 + ‖mob y‖ ^ 2 - ‖mob x - mob y‖ ^ 2) / 2) ≤ (Sp 1 4 (‖mob x‖ ^ 2) + Sp 1 4 (‖mob y‖ ^ 2) + 2 * ep) * ‖mob x - mob y‖ ^ 2 + (Sp 0 5 (‖mob x‖ ^ 2) - Sp 0 5 (‖mob y‖ ^ 2)) * (‖mob x‖ ^ 2 - ‖mob y‖ ^ 2) / 2
  rw [show (‖mob x‖^2+‖mob y‖^2-‖mob x-mob y‖^2)/2 = ⟪mob x,mob y⟫ by rw [norm_sub_sq_real]; ring, mobu a,mobu b,mobe c d] at this
  --> this : (et x * et y * ‖x - y‖) ^ 3 * Kw (uu x) (uu y) ⟪mob x, mob y⟫ ≤ (Sp 1 4 (uu x) + Sp 1 4 (uu y) + 2 * ep) * (et x * et y * ‖x - y‖) ^ 2 + (Sp 0 5 (uu x) - Sp 0 5 (uu y)) * (uu x - uu y) / 2
  have e : ⟪x-y,XX y⟫ = -⟪y-x,XX y⟫ := by rw [← inner_neg_left,neg_sub]
  simp only [GG,inner_sub_right,real_inner_smul_right,e,Xid c d,Xid d c,mobu a,mobu b,norm_sub_rev y,pc,Ker]
  --> ⊢ ‖x - y‖ ^ 3 * (et x * et y * Kw (uu x) (uu y) ⟪mob x, mob y⟫) ≤ (Sp 1 4 (uu x) - Sp 0 5 (uu x) * ze x / 2 + (Sp 1 4 (uu y) - Sp 0 5 (uu y) * ze y / 2) + 2 * ep) * ‖x - y‖ ^ 2 + (Sp 0 5 (uu x) * ((ze x * ‖x - y‖ ^ 2 + (uu x - uu y) / (et x ^ 2 * et y ^ 2)) / 2) - Sp 0 5 (uu y) * -((ze y * ‖x - y‖ ^ 2 + (uu y - uu x) / (et y ^ 2 * et x ^ 2)) / 2))
  have := et0 c; have := et0 d
  --> this✝ : 0 < et x;  this : 0 < et y
  field_simp; /-> ⊢ ‖x - y‖ ^ 3 * et x ^ 3 * et y ^ 3 * Kw (uu x) (uu y) ⟪mob x, mob y⟫ * 2 ≤ ‖x - y‖ ^ 2 * et x ^ 2 * et y ^ 2 * (Sp 1 4 (uu x) * 2 - Sp 0 5 (uu x) * ze x + (2 * Sp 1 4 (uu y) - Sp 0 5 (uu y) * ze y) + 2 ^ 2 * ep) + (Sp 0 5 (uu x) * (‖x - y‖ ^ 2 * et x ^ 2 * et y ^ 2 * ze x + (uu x - uu y)) - -(Sp 0 5 (uu y) * (‖x - y‖ ^ 2 * et x ^ 2 * et y ^ 2 * ze y + (uu y - uu x)))) -/ linarith
lemma pout (k : TT^2 ≤ uu y) (x) : 0 ≤ (pc x+2*ep)*‖x-y‖^2+⟪x-y,GG x⟫ := by
  have p : 0 ≤ (pc x+2*ep)*‖x-y‖^2 := mul_nonneg (by linarith [pc0 F x,ep0]) (sq_nonneg _)
  rcases le_or_gt (TT^2) (uu x) with h|h
  --> h : TT ^ 2 ≤ uu x
  · simpa [(nG F).z h] using p
  --> h : uu x < TT ^ 2
  obtain ⟨s,⟨s0,s1⟩,e⟩ := intermediate_value_Ioc zero_le_one (f := fun s : ℝ => uu (x-s•(x-y))) (by fun_prop) (show TT^2 ∈ _ by simp [h,k])
  --> s : ℝ;  e : (fun s => uu (x - s • (x - y))) s = TT ^ 2;  s0 : 0 < s;  s1 : s ≤ 1
  have := pin F (h.le.trans e.ge) e.le
  --> this : ‖x - (x - s • (x - y))‖ ^ 3 * Ker x (x - s • (x - y)) ≤ (pc x + pc (x - s • (x - y)) + 2 * ep) * ‖x - (x - s • (x - y))‖ ^ 2 + ⟪x - (x - s • (x - y)), GG x - GG (x - s • (x - y))⟫
  rw [Ker0 F e.ge,(nP F).z e.ge,(nG F).z e.ge,sub_sub_cancel,norm_smul_of_nonneg s0.le,real_inner_smul_left,sub_zero] at this
  --> this : (s * ‖x - y‖) ^ 3 * 0 ≤ (pc x + 0 + 2 * ep) * (s * ‖x - y‖) ^ 2 + s * ⟪x - y, GG x⟫
  exact nonneg_of_mul_nonneg_right (by linarith [mul_nonneg (mul_nonneg s0.le (sub_nonneg.2 s1)) p]) s0
lemma pall (x y) : ‖x-y‖^3*Ker x y ≤ (pc x+pc y+2*ep)*‖x-y‖^2+⟪x-y,GG x-GG y⟫ := by
  wlog h : uu x ≤ uu y generalizing x y
  --> this : ∀ (x y : Space), uu x ≤ uu y → ‖x - y‖ ^ 3 * Ker x y ≤ (pc x + pc y + 2 * ep) * ‖x - y‖ ^ 2 + ⟪x - y, GG x - GG y⟫
  --> h : ¬uu x ≤ uu y
  · have := this y x (not_le.1 h).le
    --> this : ‖y - x‖ ^ 3 * Ker y x ≤ (pc y + pc x + 2 * ep) * ‖y - x‖ ^ 2 + ⟪y - x, GG y - GG x⟫
    rwa [norm_sub_rev,Ker_s,← inner_neg_neg,neg_sub,neg_sub,add_comm (pc y)] at this
  --> h : uu x ≤ uu y
  rcases le_total (uu y) (TT^2) with k|k
  --> k : uu y ≤ TT ^ 2
  · exact pin F h k
  --> k : TT ^ 2 ≤ uu y
  · simpa [Ker0 F k,(nP F).z k,(nG F).z k] using pout F k x
lemma Kpsd (x : Cf) : (∑ i, et (x i)*Sp 18 3 (uu (x i)))^2 ≤ ∑ i, ∑ j, Ker (x i) (x j) := by
  let c (a) (x : Space) := et x*Sp a 3 (uu x)
  let T (x : Space) (k : Fin 3 × Fin 3) := mob x k.1*mob x k.2-if k.1=k.2 then ‖mob x‖^2/3 else 0
  have e (x y) : Ker x y = c 18 x*c 18 y+((∑ r : Fin 9, c (18+(r+1)) x*c (18+(r+1)) y)+(∑ k : Fin 10 × Fin 3, (c (28+k.1) x*mob x k.2)*(c (28+k.1) y*mob y k.2))+3/2*∑ k : Fin 10 × Fin 3 × Fin 3, (c (38+k.1) x*T x k.2)*(c (38+k.1) y*T y k.2)) := by
    rcases le_total (TT^2) (uu x) with h|h
    --> h : TT ^ 2 ≤ uu x
    · simp [Ker_s x,Ker0 F h,c,Sp0 F h]
    --> h : uu x ≤ TT ^ 2
    rcases le_total (TT^2) (uu y) with k|k
    --> k : TT ^ 2 ≤ uu y
    · simp [Ker0 F k,c,Sp0 F k]
    --> k : uu y ≤ TT ^ 2
    have a : ∑ k, T x k*T y k = ⟪mob x,mob y⟫^2-uu x*uu y/3 := by
      rw [← mobu (in20 F h),← mobu (in20 F k)]; simp only [T,ns2,in3]; simp [Fintype.sum_prod_type,Fin.sum_univ_three]; ring
    have b : ∑ k, mob x k*mob y k = ⟪mob x,mob y⟫ := by rw [in3,Fin.sum_univ_three]
    rw [Fintype.sum_prod_type,Fintype.sum_prod_type]
    --> ⊢ Ker x y = c 18 x * c 18 y + (… + ∑ x_1, ∑ y_1, c (28 + ↑(x_1, y_1).1) x * (mob x).ofLp (x_1, y_1).2 * (c (28 + ↑(x_1, y_1).1) y * (mob y).ofLp (x_1, y_1).2) + 3 / 2 * ∑ x_1, ∑ y_1, c (38 + ↑(x_1, y_1).1) x * T x (x_1, y_1).2 * (c (38 + ↑(x_1, y_1).1) y * T y (x_1, y_1).2))
    simp only [mul_mul_mul_comm (c _ x),← mul_sum,a,b]
    --> ⊢ Ker x y = c 18 x * c 18 y + (… + ∑ x_1, c (28 + ↑x_1) x * c (28 + ↑x_1) y * ⟪mob x, mob y⟫ + 3 / 2 * ∑ x_1, c (38 + ↑x_1) x * c (38 + ↑x_1) y * (⟪mob x, mob y⟫ ^ 2 - uu x * uu y / 3))
    simp [Ker,Kw,Kf,sum_range_succ,Fin.sum_univ_succ,c]; ring
  have p {ι : Type} [Fintype ι] (f : Fin 15 → ι → ℝ) : 0 ≤ ∑ i, ∑ j, ∑ k, f i k*f j k := by simpa using psd1 f 1
  simp only [e,sum_add_distrib,← mul_sum _ _ (3/2:ℝ)]; rw [pow_two,sum_mul_sum]
  exact le_add_of_nonneg_right (add_nonneg (add_nonneg (p _) (p _)) (mul_nonneg (by norm_num) (p _)))
lemma two {P : Space → ℝ} (hP : ∀ x, pc x+ep ≤ P x) (x : Cf) (h : ∀ i j, i ≠ j → x i ≠ x j) :
    ∑ i, UU (x i) ≤ c0^2/2+15*mu+∑ i, ∑ j, (P (x i)*(1/‖x i-x j‖)+1/2*(⟪x i-x j,GG (x i)-GG (x j)⟫/‖x i-x j‖^3)) := by
  let w (i j) := P (x i)*(1/‖x i-x j‖)+1/2*(⟪x i-x j,GG (x i)-GG (x j)⟫/‖x i-x j‖^3)
  have a (i j) : Ker (x i) (x j) ≤ w i j+w j i+if i=j then Ker (x i) (x i) else 0 := by
    split_ifs with e
    --> e : i = j  ⊢ Ker (x i) (x j) ≤ w i j + w j i + Ker (x i) (x i)
    · simp [e,w]
    --> e : ¬i = j  ⊢ Ker (x i) (x j) ≤ w i j + w j i + 0
    have d := norm_sub_pos_iff.2 (h i j e)
    --> d : 0 < ‖x i - x j‖
    simp only [w]; rw [norm_sub_rev (x j),← inner_neg_neg (x j-_),neg_sub,neg_sub]; grw [← hP (x i),← hP (x j)]
    --> ⊢ Ker (x i) (x j) ≤ (pc (x i) + ep) * (1 / ‖x i - x j‖) + 1 / 2 * (⟪x i - x j, GG (x i) - GG (x j)⟫ / ‖x i - x j‖ ^ 3) + ((pc (x j) + ep) * (1 / ‖x i - x j‖) + 1 / 2 * (⟪x i - x j, GG (x i) - GG (x j)⟫ / ‖x i - x j‖ ^ 3)) + 0
    field_simp; /-> ⊢ Ker (x i) (x j) * ‖x i - x j‖ ^ 3 * 2 ≤ (pc (x i) + ep) * ‖x i - x j‖ ^ 2 * 2 + ⟪x i - x j, GG (x i) - GG (x j)⟫ + (‖x i - x j‖ ^ 2 * 2 * (pc (x j) + ep) + ⟪x i - x j, GG (x i) - GG (x j)⟫) + ‖x i - x j‖ ^ 3 * 2 * 0 -/ linarith [pall F (x i) (x j)]
  have b := (Kpsd F x).trans (sum_le_sum fun i _ => sum_le_sum fun j _ => a i j)
  --> b : (∑ i, et (x i) * Sp 18 3 (uu (x i))) ^ 2 ≤ ∑ i, ∑ i_1, (w i i_1 + w i_1 i + if i = i_1 then Ker (x i) (x i) else 0)
  simp only [sum_add_distrib,sum_ite_eq,mem_univ,if_true] at b
  --> b : … ≤ ∑ x, ∑ x_1, w x x_1 + ∑ x, ∑ x_1, w x_1 x + ∑ x_1, Ker (x x_1) (x x_1)
  rw [sum_comm (f := fun i j => w j i)] at b
  --> b : (∑ i, et (x i) * Sp 18 3 (uu (x i))) ^ 2 ≤ ∑ x, ∑ x_1, w x x_1 + ∑ y, ∑ x, w y x + ∑ x_1, Ker (x x_1) (x x_1)
  change _ ≤ _+∑ i, ∑ j, w i j
  --> ⊢ ∑ i, UU (x i) ≤ c0 ^ 2 / 2 + 15 * mu + ∑ i, ∑ j, w i j
  simp only [UU,sum_add_distrib,sum_sub_distrib,← mul_sum,← sum_div,Fin.sum_const,nsmul_eq_mul]; push_cast
  --> ⊢ c0 * ∑ i, et (x i) * Sp 18 3 (uu (x i)) - (∑ i, Ker (x i) (x i)) / 2 + 15 * mu ≤ …
  linarith [sq_nonneg (c0-∑ i, et (x i)*Sp 18 3 (uu (x i)))]
omit F
end
section
open Numerics
variable {x y : Space}
def NV (n : ℕ) : Space := !₂[NX n,NY n,NZ n]
lemma NVe (n : Fin 6) : Rn n.succ-Rn 0 = NV n ∧ Zn n.succ = NQ n := by
  fin_cases n <;> refine ⟨?_,by simp [Zn,NQ]⟩ <;> ext k <;> fin_cases k <;> simp [Rn,NV,NX,NY,NZ] <;> norm_num
lemma NV2 (n) : ‖NV n‖^2 = N2 n := by rw [ns2,in3]; simp [NV,N2]; /-> ⊢ NX n * NX n + NY n * NY n + NZ n * NZ n = NX n ^ 2 + NY n ^ 2 + NZ n ^ 2 -/ ring
lemma NV3 (n) : ⟪ax,NV n⟫ = N3 n := by simp [in3,NV,N3,ax]; /-> ⊢ -97e-3 / lb * NX n + 1.625 / lb * NY n + -1.259 / lb * NZ n = (-(97e-3 * NX n) + 1.625 * NY n - 1.259 * NZ n) / lb -/ ring
lemma NVD (n) : DD (NV n) = ND n := by rw [DD,NV2,NV3,ND]
lemma NVY (n) : ⟪ax1,mob (NV n)⟫ = Y1 n ∧ ⟪ax2,mob (NV n)⟫ = Y2 n ∧ ⟪ax,mob (NV n)⟫ = Y3 n := by
  rw [mobw,ww,NV2,NV3]; simp only [mob,NVD,real_inner_smul_right,inner_sub_right,ax1x,ax2x]
  --> ⊢ (ND n)⁻¹ * (⟪ax1, NV n⟫ - be * ‖NV n‖ ^ 2 * 0) = Y1 n ∧ (ND n)⁻¹ * (⟪ax2, NV n⟫ - be * ‖NV n‖ ^ 2 * 0) = Y2 n ∧ (N3 n - be * N2 n) / ND n = Y3 n
  refine ⟨?_,?_,rfl⟩ <;> simp [in3,NV,ax1,ax2,Y1,Y2] <;> ring
lemma nsum (f : Space → ℝ) (y) : ∑ n, Zn n*f (y-Rn n) = f (y-Rn 0)+∑ n ∈ range 6, NQ n*f (y-Rn 0-NV n) := by
  rw [Fin.sum_univ_succ,sum_range]; congr 1; /-> ⊢ Zn 0 * f (y - Rn 0) = f (y - Rn 0) -/ · simp [Zn]
  --> ⊢ ∑ i, Zn i.succ * f (y - Rn i.succ) = ∑ i, NQ ↑i * f (y - Rn 0 - NV ↑i)
  exact sum_congr rfl fun n _ => by rw [(NVe n).2,← (NVe n).1,sub_sub_sub_cancel_right]
lemma potb (h : ‖y-Rn 0‖ ≤ b0) : pot y ≤ 1/‖y-Rn 0‖+14 := by
  have := nsum (fun x => 1/‖x‖) y
  --> this : ∑ n, Zn n * (1 / ‖y - Rn n‖) = 1 / ‖y - Rn 0‖ + ∑ n ∈ range 6, NQ n * (1 / ‖y - Rn 0 - NV n‖)
  simp only [mul_one_div] at this; rw [pot,this]; gcongr
  --> this : ∑ x, Zn x / ‖y - Rn x‖ = 1 / ‖y - Rn 0‖ + ∑ x ∈ range 6, NQ x / ‖y - Rn 0 - NV x‖
  --> ⊢ ∑ x ∈ range 6, NQ x / ‖y - Rn 0 - NV x‖ ≤ 14
  trans ∑ n ∈ range 6, NQ n
  --> ⊢ ∑ x ∈ range 6, NQ x / ‖y - Rn 0 - NV x‖ ≤ ∑ n ∈ range 6, NQ n
  · refine sum_le_sum fun n hn => div_le_self (by unfold NQ; positivity) ?_
    --> n : ℕ;  hn : n ∈ range 6  ⊢ 1 ≤ ‖y - Rn 0 - NV n‖
    have : 2 ≤ ‖NV n‖ := le_of_sq_le_sq (by rw [NV2]; have := mem_range.1 hn; interval_cases n <;> norm_num [N2,NX,NY,NZ]) (norm_nonneg _)
    rw [norm_sub_rev]; unfold b0 at h; /-> h : ‖y - Rn 0‖ ≤ 65535 / 1073741824  ⊢ 1 ≤ ‖NV n - (y - Rn 0)‖ -/ linarith [norm_sub_norm_le (NV n) (y-Rn 0)]
  --> ⊢ ∑ n ∈ range 6, NQ n ≤ 14
  · norm_num [sum_range_succ,NQ]
lemma polar2 {a b r : ℝ} (r0 : 0 ≤ r) (h : a^2+b^2 = r^2) : ∃ φ, (0 ≤ φ ∧ φ ≤ 2*Real.pi) ∧ a = r*Real.cos φ ∧ b = r*Real.sin φ := by
  let z : ℂ := ⟨-a,-b⟩
  have : ‖z‖ = r := by rw [Complex.norm_eq_sqrt_sq_add_sq]; /-> ⊢ √(z.re ^ 2 + z.im ^ 2) = r -/ simp [z,h,r0]
  refine ⟨z.arg+Real.pi,⟨by linarith [z.neg_pi_lt_arg],by linarith [z.arg_le_pi]⟩,?_,?_⟩ <;> simp [← this,z]
lemma polar (y : Space) (h : 0 < ‖y‖) : ∃ θ φ, (0 ≤ θ ∧ θ ≤ Real.pi) ∧ (0 ≤ φ ∧ φ ≤ 2*Real.pi) ∧ ⟪ax,y⟫ = ‖y‖*Real.cos θ ∧ ⟪ax1,y⟫ = ‖y‖*Real.sin θ*Real.cos φ ∧ ⟪ax2,y⟫ = ‖y‖*Real.sin θ*Real.sin φ := by
  have a := InnerProductGeometry.cos_angle_mul_norm_mul_norm ax y
  --> a : Real.cos (InnerProductGeometry.angle ax y) * (‖ax‖ * ‖y‖) = ⟪ax, y⟫
  rw [axn,one_mul] at a
  --> a : Real.cos (InnerProductGeometry.angle ax y) * ‖y‖ = ⟪ax, y⟫
  have f := frame y y; rw [← ns2,← a] at f
  --> f : ‖y‖ ^ 2 = ⟪ax1, y⟫ * ⟪ax1, y⟫ + ⟪ax2, y⟫ * ⟪ax2, y⟫ + Real.cos (InnerProductGeometry.angle ax y) * ‖y‖ * (Real.cos (InnerProductGeometry.angle ax y) * ‖y‖)
  obtain ⟨φ,p,q⟩ := polar2 (a := ⟪ax1,y⟫) (b := ⟪ax2,y⟫) (mul_nonneg h.le (InnerProductGeometry.sin_angle_nonneg ax y)) (by rw [mul_pow,Real.sin_sq]; /-> ⊢ ⟪ax1, y⟫ ^ 2 + ⟪ax2, y⟫ ^ 2 = ‖y‖ ^ 2 * (1 - Real.cos (InnerProductGeometry.angle ax y) ^ 2) -/ linarith)
  --> φ : ℝ;  p : 0 ≤ φ ∧ φ ≤ 2 * Real.pi
  --> q : ⟪ax1, y⟫ = ‖y‖ * Real.sin (InnerProductGeometry.angle ax y) * Real.cos φ ∧ ⟪ax2, y⟫ = ‖y‖ * Real.sin (InnerProductGeometry.angle ax y) * Real.sin φ
  exact ⟨_,φ,⟨InnerProductGeometry.angle_nonneg ax y,InnerProductGeometry.angle_le_pi ax y⟩,p,by linarith,q⟩
lemma gram {X Z : Space} {c : ℝ} (a : ⟪X,X⟫ = 1) (b : ⟪X,Z⟫ = c) (d : ⟪Z,Z⟫ = 1) (v : Space) : ⟪X,v⟫^2 ≤ ‖v‖^2 ∧ (⟪Z,v⟫-c*⟪X,v⟫)^2 ≤ (1-c^2)*(‖v‖^2-⟪X,v⟫^2) := by
  have p := real_inner_mul_inner_self_le X v
  --> p : ⟪X, v⟫ * ⟪X, v⟫ ≤ ⟪X, X⟫ * ⟪v, v⟫
  have q := real_inner_mul_inner_self_le (Z-c•X) (v-⟪X,v⟫•X)
  --> q : ⟪Z - c • X, v - ⟪X, v⟫ • X⟫ * ⟪Z - c • X, v - ⟪X, v⟫ • X⟫ ≤ ⟪Z - c • X, Z - c • X⟫ * ⟪v - ⟪X, v⟫ • X, v - ⟪X, v⟫ • X⟫
  simp only [inner_sub_left,inner_sub_right,real_inner_smul_left,real_inner_smul_right,real_inner_comm X Z,real_inner_comm X v,a,b,d] at p q
  --> p : ⟪X, v⟫ * ⟪X, v⟫ ≤ 1 * ⟪v, v⟫
  --> q : (⟪Z, v⟫ - c * ⟪X, v⟫ - (⟪X, v⟫ * c - ⟪X, v⟫ * (c * 1))) * (⟪Z, v⟫ - c * ⟪X, v⟫ - (⟪X, v⟫ * c - ⟪X, v⟫ * (c * 1))) ≤ (1 - c * c - (c * c - c * (c * 1))) * (⟪v, v⟫ - ⟪X, v⟫ * ⟪X, v⟫ - (⟪X, v⟫ * ⟪X, v⟫ - ⟪X, v⟫ * (⟪X, v⟫ * 1)))
  rw [ns2]; /-> ⊢ ⟪X, v⟫ ^ 2 ≤ ⟪v, v⟫ ∧ (⟪Z, v⟫ - c * ⟪X, v⟫) ^ 2 ≤ (1 - c ^ 2) * (⟪v, v⟫ - ⟪X, v⟫ ^ 2) -/ constructor <;> linarith
def nu (x d : Space) := pc x/‖d‖+⟪d,GG x⟫/‖d‖^3
lemma nue (h : uu x < 20) (k : 0 < DD y) (n : x ≠ y) : nu x (x-y) = et x*et y*nt (uu x) ‖mob x-mob y‖ (‖mob y‖^2) := by
  have d := (ins h).1
  --> d : 0 < DD x
  have := et0 d; have := et0 k; have := norm_sub_pos_iff.2 n
  --> this✝¹ : 0 < et x;  this✝ : 0 < et y;  this : 0 < ‖x - y‖
  rw [nu,nt,GG,real_inner_smul_right,Xid d k,mobe d k,mobu h,pc]; field_simp; /-> ⊢ (Sp 1 4 (uu x) * 2 - Sp 0 5 (uu x) * ze x) * ‖x - y‖ ^ 2 * et x ^ 2 * et y ^ 2 + Sp 0 5 (uu x) * (ze x * ‖x - y‖ ^ 2 * et x ^ 2 * et y ^ 2 + (uu x - ‖mob y‖ ^ 2)) = Sp 1 4 (uu x) * 2 * ‖x - y‖ ^ 2 * et x ^ 2 * et y ^ 2 + Sp 0 5 (uu x) * (uu x - ‖mob y‖ ^ 2) -/ ring
variable (F : Facts)
include F
lemma NVp {n} (h : n < 6) : 0 < DD (NV n) := NVD n ▸ (F.2.2.2.2.1 n h).1
lemma NVR {n} (h : n < 6) : ‖mob (NV n)‖ = YR n := by rw [YR,← NV2,← NVD,← mobn (NVp F h)]; /-> ⊢ ‖mob (NV n)‖ = √(‖mob (NV n)‖ ^ 2) -/ simp
lemma NVo {n} (h : n < 6) : TT^2 < uu (NV n) := by
  by_contra! k; /-> k : uu (NV n) ≤ TT ^ 2  ⊢ False -/ linarith [inT F k,NVR F h,(F.2.2.2.2.1 n h).2]
lemma one (x0 : x ≠ 0) : ∃ B, Bn ‖x‖ B ∧ ∀ u ξ, 0 ≤ ⟪fderiv ℝ GG x ξ,ξ⟫+(pc x/2+ep/4)*‖ξ‖^2+u*fderiv ℝ qc x ξ/2+Ld si x u ξ+(UU x+B-(nu x x+∑ n ∈ range 6, NQ n*nu x (x-NV n)))*u^2 := by
  have r0 := norm_pos_iff.2 x0
  --> r0 : 0 < ‖x‖
  rcases lt_or_ge (TT^2) (uu x) with h|h
  --> h : TT ^ 2 < uu x
  · refine ⟨0,⟨fun k => ?_,fun _ => le_rfl⟩,fun u ξ => ?_⟩
    --> k : ‖x‖ ≤ b0
    --> ⊢ Real.pi * 0 ≤ 1.5 / b0 / ‖x‖ - 13 / b0 ^ 2 - 15 / 8 / b0 ^ 3 + 15 / 8 * ‖x‖ ^ 2 / b0 ^ 5
    · exfalso
      --> ⊢ False
      have a : 1 < uu x := by nlinarith [T1' F]
      rw [uu,one_lt_div (Dc0 x)] at a
      --> a : Dc x < ‖x‖ ^ 2
      have := (DDb x).1.trans_lt ((le_max_left _ _).trans_lt a)
      --> this : (1 - be * ‖x‖) ^ 2 < ‖x‖ ^ 2
      unfold be at this; unfold b0 at k; /-> k : ‖x‖ ≤ 65535 / 1073741824;  this : (1 - 0.205 * ‖x‖) ^ 2 < ‖x‖ ^ 2 -/ nlinarith
    --> u : ℝ;  ξ : Space  ⊢ 0 ≤ … + (UU x + 0 - …) * u ^ 2
    have := ep0; have := F.1.2.2.2.2
    --> this✝ : 0 < ep;  this : 0 ≤ mu
    simp [Ld,dvg,UU,nu,(nG F).dz h,(nQ F).dz h,(nS F).dz h,(nS F).z h.le,(nG F).z h.le,(nP F).z h.le,Ker0 F h.le,Sp0 F h.le]; /-> ⊢ 0 ≤ ep / 4 * ‖ξ‖ ^ 2 + mu * u ^ 2 -/ positivity
  --> h : uu x ≤ TT ^ 2
  have k := in20 F h
  --> k : uu x < 20
  have d := (ins k).1
  --> d : 0 < DD x
  have η0 := et0 d
  --> η0 : 0 < et x
  have e1 : et 0 = 1 := by simp [et]
  have te : ‖mob x‖ = et x*‖x‖ := by simpa [e1] using mobe d (y := 0) (by simp)
  have t0 : 0 < ‖mob x‖ := by rw [te]; /-> ⊢ 0 < et x * ‖x‖ -/ positivity
  obtain ⟨θ,φ,hθ,hφ,p3,p1,p2⟩ := polar _ t0
  --> θ φ : ℝ;  hθ : 0 ≤ θ ∧ θ ≤ Real.pi;  hφ : 0 ≤ φ ∧ φ ≤ 2 * Real.pi
  --> p3 : ⟪ax, mob x⟫ = ‖mob x‖ * Real.cos θ;  p1 : ⟪ax1, mob x⟫ = ‖mob x‖ * Real.sin θ * Real.cos φ
  --> p2 : ⟪ax2, mob x⟫ = ‖mob x‖ * Real.sin θ * Real.sin φ
  have pw := p3; rw [mobw] at pw
  --> pw : ww x = ‖mob x‖ * Real.cos θ
  obtain ⟨r1,r2,-,r3,r4,r5,-⟩ := rels k 0
  --> r1 : EE ‖mob x‖ (ww x) = et x ^ 2;  r2 : kk ‖mob x‖ = ze x * et x ^ 2
  --> r3 : ⟪XX x, XX x⟫ = uu x / (et x ^ 2) ^ 2;  r4 : ⟪XX x, ZZ x⟫ = ww x / (et x ^ 2) ^ 2
  --> r5 : ⟪ZZ x, ZZ x⟫ = 1 / (et x ^ 2) ^ 2
  have ne {n} (hn : n < 6) : x ≠ NV n := fun e => (NVo F hn).not_ge (e ▸ h)
  have z6 : 0 < 6 := by decide
  obtain ⟨o,ho,H⟩ := oneD F (d := fun n => ‖mob x-mob (NV n)‖) t0 (inT F h) hθ hφ η0 (pw ▸ r1)
    (fun n hn => by rw [← NVR F hn,ns2,frame]; simp only [NVY n]; /-> n : ℕ;  hn : n < 6  ⊢ Y1 n ^ 2 + Y2 n ^ 2 + Y3 n ^ 2 = Y1 n * Y1 n + Y2 n * Y2 n + Y3 n * Y3 n -/ ring)
    (fun n hn => by rw [mobe d (NVp F hn)]; /-> n : ℕ;  hn : n < 6  ⊢ 0 < et x * et (NV n) * ‖x - NV n‖ -/ exact mul_pos (mul_pos η0 (et0 (NVp F hn))) (norm_sub_pos_iff.2 (ne hn)))
    (fun n hn => by rw [norm_sub_sq_real,NVR F hn,frame,p1,p2,p3,kap]; simp only [NVY n]; /-> n : ℕ;  hn : n < 6  ⊢ ‖mob x‖ ^ 2 - 2 * (‖mob x‖ * Real.sin θ * Real.cos φ * Y1 n + ‖mob x‖ * Real.sin θ * Real.sin φ * Y2 n + ‖mob x‖ * Real.cos θ * Y3 n) + YR n ^ 2 = ‖mob x‖ ^ 2 + YR n ^ 2 - 2 * ‖mob x‖ * (Real.sin θ * (Real.cos φ * Y1 n + Real.sin φ * Y2 n) + Real.cos θ * Y3 n) -/ ring)
    (by
      --> ⊢ 0 ≤ (Sp 1 4 (‖mob x‖ ^ 2) + 2 * ep) * ‖mob x - mob (NV 0)‖ ^ 2 + Sp 0 5 (‖mob x‖ ^ 2) * (‖mob x‖ ^ 2 - YR 0 ^ 2) / 2
      have a := pout F (NVo F z6).le x
      --> a : 0 ≤ (pc x + 2 * ep) * ‖x - NV 0‖ ^ 2 + ⟪x - NV 0, GG x⟫
      have b := NVp F z6; have := et0 b
      --> b : 0 < DD (NV 0);  this : 0 < et (NV 0)
      rw [GG,real_inner_smul_right,Xid d b,NVR F z6,pc,mobu k] at a
      --> a : 0 ≤ (Sp 1 4 (uu x) - Sp 0 5 (uu x) * ze x / 2 + 2 * ep) * ‖x - NV 0‖ ^ 2 + Sp 0 5 (uu x) * ((ze x * ‖x - NV 0‖ ^ 2 + (uu x - YR 0 ^ 2) / (et x ^ 2 * et (NV 0) ^ 2)) / 2)
      rw [mobe d b,mobu k]; field_simp at a; /-> a : 0 * 2 * et x ^ 2 * et (NV 0) ^ 2 ≤ (Sp 1 4 (uu x) * 2 - Sp 0 5 (uu x) * ze x + 2 ^ 2 * ep) * ‖x - NV 0‖ ^ 2 * et x ^ 2 * et (NV 0) ^ 2 + Sp 0 5 (uu x) * (ze x * ‖x - NV 0‖ ^ 2 * et x ^ 2 * et (NV 0) ^ 2 + (uu x - YR 0 ^ 2))  ⊢ 0 ≤ (Sp 1 4 (uu x) + 2 * ep) * (et x * et (NV 0) * ‖x - NV 0‖) ^ 2 + Sp 0 5 (uu x) * (uu x - YR 0 ^ 2) / 2 -/ linarith only [a])
  --> o : ℝ;  ho : o = 1 ∧ ‖mob x‖ ≤ bb ∨ o = 0 ∧ bb ≤ ‖mob x‖
  have re : ‖x‖ = ‖mob x‖*√(DD x) := by rw [te,et]; /-> ⊢ ‖x‖ = (√(DD x))⁻¹ * ‖x‖ * √(DD x) -/ field_simp
  refine ⟨_,bonB r0 t0 (re.le.trans (mul_le_mul_of_nonneg_left ((Real.sqrt_le_left (by unfold be; positivity)).2 (DDb x).2) t0.le)) ((mul_le_mul_of_nonneg_left (Real.le_sqrt_of_sq_le (DDb x).1) t0.le).trans re.ge) ho, fun u ξ => ?_⟩
  --> u : ℝ;  ξ : Space  ⊢ 0 ≤ … + (UU x + o * bon ‖mob x‖ / ‖mob x‖ - …) * u ^ 2
  obtain ⟨g1,g2⟩ := gram (X := (et x^2/‖mob x‖)•XX x) (Z := et x^2•ZZ x) (c := Real.cos θ)
    (by rw [real_inner_smul_left,real_inner_smul_right,r3,← mobu k]; /-> ⊢ et x ^ 2 / ‖mob x‖ * (et x ^ 2 / ‖mob x‖ * (‖mob x‖ ^ 2 / (et x ^ 2) ^ 2)) = 1 -/ field_simp)
    (by rw [real_inner_smul_left,real_inner_smul_right,r4,pw]; /-> ⊢ et x ^ 2 / ‖mob x‖ * (et x ^ 2 * (‖mob x‖ * Real.cos θ / (et x ^ 2) ^ 2)) = Real.cos θ -/ field_simp)
    (by rw [real_inner_smul_left,real_inner_smul_right,r5]; field_simp) ξ
  --> g1 : ⟪(et x ^ 2 / ‖mob x‖) • XX x, ξ⟫ ^ 2 ≤ ‖ξ‖ ^ 2
  --> g2 : (⟪et x ^ 2 • ZZ x, ξ⟫ - Real.cos θ * ⟪(et x ^ 2 / ‖mob x‖) • XX x, ξ⟫) ^ 2 ≤ (1 - Real.cos θ ^ 2) * (‖ξ‖ ^ 2 - ⟪(et x ^ 2 / ‖mob x‖) • XX x, ξ⟫ ^ 2)
  have H := H u _ _ _ g1 g2
  have n1 : nu x x = et x*((Sp 1 4 (uu x)+Sp 0 5 (uu x)/2)/‖mob x‖) := by
    have := nue k (y := 0) (by simp) x0
    --> this : nu x (x - 0) = et x * et 0 * nt (uu x) ‖mob x - mob 0‖ (‖mob 0‖ ^ 2)
    simp only [sub_zero,mob0,e1,norm_zero] at this; rw [this,nt,← mobu k]; field_simp; /-> this : nu x x = et x * 1 * nt (uu x) ‖mob x‖ (0 ^ 2)  ⊢ ‖mob x‖ ^ 2 * Sp 1 4 (‖mob x‖ ^ 2) * 2 + Sp 0 5 (‖mob x‖ ^ 2) * (‖mob x‖ ^ 2 - 0 ^ 2) = ‖mob x‖ ^ 2 * (Sp 1 4 (‖mob x‖ ^ 2) * 2 + Sp 0 5 (‖mob x‖ ^ 2)) -/ ring
  have n2 : ∑ n ∈ range 6, NQ n*nu x (x-NV n) = et x*∑ n ∈ range 6, YZ n*nt (uu x) ‖mob x-mob (NV n)‖ (YR n^2) := by
    rw [mul_sum]; refine sum_congr rfl fun n hn => ?_
    --> n : ℕ;  hn : n ∈ range 6
    --> ⊢ NQ n * nu x (x - NV n) = et x * (YZ n * nt (uu x) ‖mob x - mob (NV n)‖ (YR n ^ 2))
    have hn := mem_range.1 hn
    --> hn : n < 6
    rw [nue k (NVp F hn) (ne hn),NVR F hn,YZ,← NVD]; unfold et; /-> ⊢ NQ n * ((√(DD x))⁻¹ * (√(DD (NV n)))⁻¹ * …) = (√(DD x))⁻¹ * (NQ n / √(DD (NV n)) * nt (uu x) ‖mob x - mob (NV n)‖ (YR n ^ 2)) -/ ring
  simp only [mobu k,← pw,← dS F k,real_inner_smul_left,At,r2] at H
  refine nonneg_of_mul_nonneg_right (H.trans_eq ?_) (pow_pos η0 2)
  rw [n1,n2,dG F k,Ld,eq_sub_of_add_eq' (dQ F k ξ),UU,Ker,← ns2,mobu k,pc]
  generalize ∑ n ∈ range 6, YZ n*nt (uu x) ‖mob x-mob (NV n)‖ (YR n^2) = S
  --> S : ℝ  ⊢ (long)
  rw [← mobu k]; field_simp; ring
lemma gv {a : ℝ} (a0 : 0 < a) (a1 : a ≤ 1e-14) : Mo.groundValue (mean fun x => ∑ i, spike a ‖x i-Rn 0‖) ∈ Set.Icc 0 (c0^2/2+15*mu+0.0011) := by
  have e0 := ep0; have m0 := F.1.2.2.2.2
  --> e0 : 0 < ep;  m0 : 0 ≤ mu
  obtain ⟨c1,c2⟩ := pa_c a0
  --> c1 : ContDiff ℝ 1 (pa a);  c2 : ContDiff ℝ 1 (sa a)
  have cG := (nG F).d; have cP := (nP F).d; have cQ := (nQ F).d
  --> cG : ContDiff ℝ 1 GG;  cP : ContDiff ℝ 1 pc;  cQ : ContDiff ℝ 1 qc
  have zs : ∑ n, Zn n = 15 := by simp [Fin.sum_univ_succ,Zn]; /-> ⊢ 1 + (6 + (4 + (1 + (1 + (1 + 1))))) = 15 -/ norm_num
  have LH : Neg1 fun y u ξ => 2*ep*(pot y*u^2-3/8*‖ξ‖^2-150*u^2) := fun ψ h i => by
    --> ψ : Cf → ℝ;  h : T1 ψ;  i : Fin 15
    --> ⊢ Ng (fun x => (fun y u ξ => 2 * ep * (pot y * u ^ 2 - 3 / 8 * ‖ξ‖ ^ 2 - 150 * u ^ 2)) (x i) (ψ x) (gr ψ x i)) 0
    refine ((((Ng.sum fun n => (hardy h (Zc i (Rn n)) 20 (by norm_num)).mul _ (Zn0 n)).add (ngm (h.g i) (-3/8))).add (ngm h.n (-150))).mul (2*ep) (by positivity)).cg (fun x => ?_) ?_
    --> x : Cf
    --> ⊢ 2 * ep * (∑ i_1, Zn i_1 * (ψ x ^ 2 / ‖x i - Rn i_1‖) + -3 / 8 * ‖gr ψ x i‖ ^ 2 + -150 * ψ x ^ 2) = …
    · simp only [pot,sum_mul,div_mul_eq_mul_div,mul_div_assoc]; /-> ⊢ 2 * ep * (… + -3 * (‖gr ψ x i‖ ^ 2 / 8) + -150 * ψ x ^ 2) = 2 * ep * (∑ x_1, Zn x_1 * (ψ x ^ 2 / ‖x i - Rn x_1‖) - 3 * (‖gr ψ x i‖ ^ 2 / 8) - 150 * ψ x ^ 2) -/ ring
    --> ⊢ 2 * ep * ((∑ i_1, Zn i_1 * ((1 / (2 * 20) * ∫ (x : Cf), ‖gr ψ x i‖ ^ 2) + 20 / 2 * ∫ (x : Cf), ψ x ^ 2) + -3 / 8 * ∫ (x : Cf), ‖gr ψ x i‖ ^ 2) + -150 * ∫ (x : Cf), ψ x ^ 2) ≤ 0
    · rw [← sum_mul,zs]; apply le_of_eq; /-> ⊢ 2 * ep * ((15 * … + -3 / 8 * ∫ (x : Cf), ‖gr ψ x i‖ ^ 2) + -150 * ∫ (x : Cf), ψ x ^ 2) = 0 -/ ring
  refine abstr (G := fun y => GG (y-Rn 0)) (P := fun y => pc (y-Rn 0)+pa a (y-Rn 0)+2*ep) (q := fun y => qc (y-Rn 0)+pa a (y-Rn 0)+2*ep) (f := fun y => spike a ‖y-Rn 0‖) (U := fun y => UU (y-Rn 0)+0.0011/15) (by positivity)
    (by fun_prop) ((nG F).s.comp_homeomorph (Homeomorph.subRight (Rn 0))) (fun n => ?_) (by fun_prop) (fun y => by linarith [pc0 F (y-Rn 0),pa0 a (y-Rn 0)]) (by fun_prop) (2*ep) ?_ (fun y => ?_) ?_ (fun y => by unfold spike; /-> y : Space  ⊢ 0 ≤ 3 * a ^ 2 / (4 * Real.pi * √(‖y - Rn 0‖ ^ 2 + a ^ 2) ^ 5) -/ positivity)
    (((LH.add (M := fun y => Ld si (y-Rn 0)) fun _ => Ld_n (nS F).d _).add (M := fun y => Ld (sa a) (y-Rn 0)) fun _ => Ld_n c2 _).add (M := fun y => La a (y-Rn 0)) fun _ => La_n a0 _) (fun y hy u ξ => ?_) (fun x hx => ?_)
  --> n : Fin 7  ⊢ GG (Rn n - Rn 0) = 0
  · refine Fin.cases ?_ (fun n => ?_) n
    --> ⊢ GG (Rn 0 - Rn 0) = 0
    · simp [GG,XX]
    --> n : Fin 6  ⊢ GG (Rn n.succ - Rn 0) = 0
    · rw [(NVe n).1]; /-> ⊢ GG (NV ↑n) = 0 -/ exact (nG F).z (NVo F n.2).le
  --> ⊢ HasCompactSupport fun y => qc (y - Rn 0) + pa a (y - Rn 0) + 2 * ep - 2 * ep
  · simp only [add_sub_cancel_right]
    --> ⊢ HasCompactSupport fun y => qc (y - Rn 0) + pa a (y - Rn 0)
    exact ((nQ F).s.add (HasCompactSupport.intro (f := pa a) (isCompact_closedBall 0 b0) fun x h => pa_z (by simp at h; exact h.le))).comp_homeomorph (Homeomorph.subRight (Rn 0))
  --> y : Space
  --> ⊢ qc (y - Rn 0) + pa a (y - Rn 0) + 2 * ep = dvg (fun y => GG (y - Rn 0)) y + (pc (y - Rn 0) + pa a (y - Rn 0) + 2 * ep)
  · simp only [qe F,dvg,fderiv_comp_sub]; /-> ⊢ ∑ k, ⟪(fderiv ℝ GG (y - Rn 0)) (ee k), ee k⟫ + pc (y - Rn 0) + pa a (y - Rn 0) + 2 * ep = ∑ x, ⟪(fderiv ℝ GG (y - Rn 0)) (ee x), ee x⟫ + … -/ ring
  --> ⊢ Continuous fun y => spike a ‖y - Rn 0‖
  · unfold spike; /-> ⊢ Continuous fun y => 3 * a ^ 2 / (4 * Real.pi * √(‖y - Rn 0‖ ^ 2 + a ^ 2) ^ 5) -/ exact continuous_const.div (by fun_prop) fun _ => by positivity
  --> y : Space;  hy : ∀ (n : Fin 7), y ≠ Rn n;  u : ℝ;  ξ : Space  ⊢ (long)
  · have x0 := sub_ne_zero.2 (hy 0)
    --> x0 : y - Rn 0 ≠ 0  ⊢ (long)
    obtain ⟨B,b,H⟩ := one F x0
    --> B : ℝ;  b : Bn ‖y - Rn 0‖ B
    --> H : ∀ (u : ℝ) (ξ : Space), 0 ≤ ⟪(fderiv ℝ GG (y - Rn 0)) ξ, ξ⟫ + (pc (y - Rn 0) / 2 + ep / 4) * ‖ξ‖ ^ 2 + u * (fderiv ℝ qc (y - Rn 0)) ξ / 2 + Ld si (y - Rn 0) u ξ + (UU (y - Rn 0) + B - (nu (y - Rn 0) (y - Rn 0) + ∑ n ∈ range 6, NQ n * nu (y - Rn 0) (y - Rn 0 - NV n))) * u ^ 2
    --> ⊢ (long)
    have H := H u ξ
    --> H : 0 ≤ ⟪(fderiv ℝ GG (y - Rn 0)) ξ, ξ⟫ + (pc (y - Rn 0) / 2 + ep / 4) * ‖ξ‖ ^ 2 + u * (fderiv ℝ qc (y - Rn 0)) ξ / 2 + Ld si (y - Rn 0) u ξ + (UU (y - Rn 0) + B - (nu (y - Rn 0) (y - Rn 0) + ∑ n ∈ range 6, NQ n * nu (y - Rn 0) (y - Rn 0 - NV n))) * u ^ 2
    --> ⊢ (long)
    have A := atom a0 a1 (norm_pos_iff.2 x0) b potb u ξ
    --> A : (spike a ‖y - Rn 0‖ + B) * u ^ 2 ≤ pa a (y - Rn 0) * ‖ξ‖ ^ 2 / 2 + u * (fderiv ℝ (pa a) (y - Rn 0)) ξ / 2 + Ld (sa a) (y - Rn 0) u ξ + La a (y - Rn 0) u ξ + (1e-6 - pa a (y - Rn 0) * pot y) * u ^ 2
    --> ⊢ (long)
    rw [← nsum (nu (y-Rn 0))] at H
    --> H : 0 ≤ … + (UU (y - Rn 0) + B - ∑ n, Zn n * nu (y - Rn 0) (y - Rn n)) * u ^ 2  ⊢ (long)
    have : ∑ n, Zn n*nu (y-Rn 0) (y-Rn n) = pc (y-Rn 0)*pot y+∑ n, Zn n*(⟪y-Rn n,GG (y-Rn 0)⟫/‖y-Rn n‖^3) := by
      rw [pot,mul_sum,← sum_add_distrib]; /-> ⊢ … = ∑ x, (pc (y - Rn 0) * (Zn x / ‖y - Rn x‖) + Zn x * (⟪y - Rn x, GG (y - Rn 0)⟫ / ‖y - Rn x‖ ^ 3)) -/ exact sum_congr rfl fun _ _ => by rw [nu]; /-> x✝¹ : Fin 7;  x✝ : x✝¹ ∈ univ  ⊢ Zn x✝¹ * (pc (y - Rn 0) / ‖y - Rn x✝¹‖ + ⟪y - Rn x✝¹, GG (y - Rn 0)⟫ / ‖y - Rn x✝¹‖ ^ 3) = pc (y - Rn 0) * (Zn x✝¹ / ‖y - Rn x✝¹‖) + Zn x✝¹ * (⟪y - Rn x✝¹, GG (y - Rn 0)⟫ / ‖y - Rn x✝¹‖ ^ 3) -/ ring
    rw [this] at H
    --> H : 0 ≤ … + (UU (y - Rn 0) + B - (pc (y - Rn 0) * pot y + ∑ n, Zn n * (⟪y - Rn n, GG (y - Rn 0)⟫ / ‖y - Rn n‖ ^ 3))) * u ^ 2
    --> ⊢ (long)
    rw [fderiv_add_const,fderiv_comp_sub (f := GG),fderiv_comp_sub (f := fun x => qc x+pa a x),fderiv_fun_add (cQ.differentiable one_ne_zero _) (c1.differentiable one_ne_zero _),ContinuousLinearMap.add_apply]
    unfold ep at *; linarith only [H,A,sq_nonneg u]
  --> x : Cf;  hx : ∀ (i j : Fin 15), i ≠ j → x i ≠ x j
  --> ⊢ ∑ i, (UU (x i - Rn 0) + 11e-4 / 15) ≤ c0 ^ 2 / 2 + 15 * mu + 11e-4 + ∑ i, ∑ j, ((pc (x i - Rn 0) + pa a (x i - Rn 0) + 2 * ep) * (1 / ‖x i - x j‖) + 1 / 2 * (⟪x i - x j, GG (x i - Rn 0) - GG (x j - Rn 0)⟫ / ‖x i - x j‖ ^ 3))
  · have := two F (P := fun x => pc x+pa a x+2*ep) (fun x => by linarith [pa0 a x]) (fun i => x i-Rn 0) fun i j n => by simpa using hx i j n
    --> this : ∑ i, UU (x i - Rn 0) ≤ c0 ^ 2 / 2 + 15 * mu + ∑ i, ∑ j, ((pc (x i - Rn 0) + pa a (x i - Rn 0) + 2 * ep) * (1 / ‖x i - Rn 0 - (x j - Rn 0)‖) + 1 / 2 * (⟪x i - Rn 0 - (x j - Rn 0), GG (x i - Rn 0) - GG (x j - Rn 0)⟫ / ‖x i - Rn 0 - (x j - Rn 0)‖ ^ 3))
    simp only [sub_sub_sub_cancel_right] at this
    --> this : ∑ i, UU (x i - Rn 0) ≤ c0 ^ 2 / 2 + 15 * mu + ∑ x_1, ∑ x_2, ((pc (x x_1 - Rn 0) + pa a (x x_1 - Rn 0) + 2 * ep) * (1 / ‖x x_1 - x x_2‖) + 1 / 2 * (⟪x x_1 - x x_2, GG (x x_1 - Rn 0) - GG (x x_2 - Rn 0)⟫ / ‖x x_1 - x x_2‖ ^ 3))
    rw [sum_add_distrib,Fin.sum_const,nsmul_eq_mul]; push_cast; /-> ⊢ ∑ x_1, UU (x x_1 - Rn 0) + 15 * (11e-4 / 15) ≤ … -/ linarith only [this]
lemma fin : 0 ≤ quantity ∧ quantity ≤ c0^2/2+15*mu+0.0011 := by
  have h : ∀ᶠ a in 𝓝[>] (0:ℝ), Mo.groundValue (mean fun x => ∑ i, spike a ‖x i-Rn 0‖) ∈ Set.Icc 0 (c0^2/2+15*mu+0.0011) := mem_of_superset (Ioc_mem_nhdsGT (by norm_num : (0:ℝ) < 1e-14)) fun a h => gv F h.1 h.2
  have a := h.mono fun _ h => h.1
  --> a : ∀ᶠ (x : ℝ) in 𝓝[>] 0, 0 ≤ Mo.groundValue (mean fun x_1 => ∑ i, spike x ‖x_1 i - Rn 0‖)
  have b := h.mono fun _ h => h.2
  --> b : ∀ᶠ (x : ℝ) in 𝓝[>] 0, Mo.groundValue (mean fun x_1 => ∑ i, spike x ‖x_1 i - Rn 0‖) ≤ c0 ^ 2 / 2 + 15 * mu + 11e-4
  exact ⟨le_liminf_of_le (isCoboundedUnder_ge_of_eventually_le _ b) a, liminf_le_of_frequently_le b.frequently ⟨0,a⟩⟩
omit F
end
end
theorem main : Facts → Claim (0) ∧ ¬Claim (5.94846) :=
  fun F => ⟨(fin F).1, not_le.2 ((fin F).2.trans_lt F.2.1)⟩
```
